# Energy of BH₃³⁺ in a planar arrangement: bounds proved in Lean

## Problem

I want rigorous lower and upper bounds on the ground-state energy of BH₃³⁺ in a planar arrangement, in hartree. It has 5 electrons, whose total spin is free. The Hamiltonian is the nonrelativistic Coulomb one, with fixed point nuclei, and the energy includes their repulsion. The Lean file below gives their positions in bohr.

## Result

The exact value is between -48.7932 and -24.0228. The bounds differ by 51% of the size of the lower one.

## The claim in Lean 4

```lean
import Mathlib

open MeasureTheory

abbrev Space := EuclideanSpace ℝ (Fin 3)

/-- `N` quantum particles: their masses, their potential energy, and a condition on their wave function. -/
structure Particles (N : ℕ) where
  mass : Fin N → ℝ
  potential : (Fin N → Space) → ℝ
  Allowed : ((Fin N → Space) → ℝ) → Prop

def Particles.IsState {N : ℕ} (S : Particles N) (ψ : (Fin N → Space) → ℝ) : Prop :=
  ContDiff ℝ (⊤ : ℕ∞) ψ ∧ HasCompactSupport ψ ∧ S.Allowed ψ ∧ ∫ x, ψ x ^ 2 = 1

noncomputable def kinetic {N : ℕ} (mass : Fin N → ℝ) (ψ : (Fin N → Space) → ℝ)
    (x : Fin N → Space) : ℝ :=
  ∑ i, ∑ k, fderiv ℝ ψ x (Pi.single i (EuclideanSpace.single k 1)) ^ 2 / (2 * mass i)

noncomputable def Particles.energy {N : ℕ} (S : Particles N) (ψ : (Fin N → Space) → ℝ) : ℝ :=
  ∫ x, (kinetic S.mass ψ x + S.potential x * ψ x ^ 2)

noncomputable def Particles.groundEnergy {N : ℕ} (S : Particles N) : ℝ :=
  sInf (S.energy '' {ψ | S.IsState ψ})

/-- The Pauli principle for electrons, of which the first `up` have spin up and the rest spin down. -/
def Pauli {N : ℕ} (up : ℕ) (ψ : (Fin N → Space) → ℝ) : Prop :=
  ∀ i j : Fin N, i ≠ j → (i.val < up ↔ j.val < up) → ∀ x, ψ (x ∘ Equiv.swap i j) = -ψ x

/-- The Coulomb energy of electrons at `x`, among nuclei given as (charge, position). -/
noncomputable def coulomb {N : ℕ} (nuclei : List (ℝ × Space)) (x : Fin N → Space) : ℝ :=
  ∑ i, ((∑ j ∈ Finset.Iio i, 1 / ‖x i - x j‖) - (nuclei.map fun n => n.1 / ‖x i - n.2‖).sum)

/-- The Coulomb repulsion of the nuclei, with each pair counted once. -/
noncomputable def nuclearRepulsion : List (ℝ × Space) → ℝ
  | [] => 0
  | n :: rest => (rest.map fun m => n.1 * m.1 / ‖n.2 - m.2‖).sum + nuclearRepulsion rest

/-- `N` electrons, `up` of them with spin up, among fixed nuclei. -/
noncomputable def molecule (N up : ℕ) (nuclei : List (ℝ × Space)) : Particles N where
  mass _ := 1
  potential x := coulomb nuclei x + nuclearRepulsion nuclei
  Allowed := Pauli up

/-- The same particles, with a further condition on their wave function. -/
def Particles.restrict {N : ℕ} (S : Particles N) (P : ((Fin N → Space) → ℝ) → Prop) : Particles N :=
  { S with Allowed := fun ψ => S.Allowed ψ ∧ P ψ }

/-- The same particles, with `V` added to their potential energy. -/
def Particles.perturb {N : ℕ} (S : Particles N) (V : (Fin N → Space) → ℝ) : Particles N :=
  { S with potential := fun x => S.potential x + V x }

/-- The energy levels, by the min-max principle. They are counted from 0, with multiplicity. -/
noncomputable def Particles.level {N : ℕ} (S : Particles N) (k : ℕ) : ℝ :=
  sInf {E | ∃ ψ : Fin (k + 1) → (Fin N → Space) → ℝ, ∀ c : Fin (k + 1) → ℝ, ∑ a, c a ^ 2 = 1 →
    S.IsState (∑ a, c a • ψ a) ∧ S.energy (∑ a, c a • ψ a) ≤ E}

noncomputable def mean {N : ℕ} (f ψ : (Fin N → Space) → ℝ) : ℝ :=
  ∫ x, f x * ψ x ^ 2

/-- The value of `A` in the ground state, or its least value if there are several: the lower limit of
`A ψ` as the energy of `ψ` tends to the lowest. -/
noncomputable def Particles.groundValue {N : ℕ} (S : Particles N) (A : ((Fin N → Space) → ℝ) → ℝ) : ℝ :=
  sSup {a | ∃ ε > 0, ∀ ψ, S.IsState ψ → S.energy ψ ≤ S.groundEnergy + ε → a ≤ A ψ}

noncomputable def nuclei : List (ℝ × Space) :=
  [(5, !₂[0.286, 0.973, 0]), (1, !₂[-1.444, 0.214, 0]), (1, !₂[-0.65, -1.747, 0]),
   (1, !₂[0.665, -3.333, 0])]

noncomputable def quantity : ℝ :=
  (molecule 5 3 nuclei).groundEnergy

def Claim (bound : ℝ) : Prop :=
  bound ≤ quantity
```

## Numerical facts

These assertions were checked in ball arithmetic. The proof assumes them, as the proposition `Facts` about exact real numbers, with their definitions in the namespace `Numerics`. A body of `...` stands for an array in the certificate.

```python
def M() -> Nat: ...
def c(a: Nat) -> Real: ...
def w(a: Nat, i: Nat) -> Real: ...
def z(a: Nat, i: Nat, k: Nat) -> Real: ...
def J(i: Nat, j: Nat, a: Nat) -> Nat: ...
def sw(i: Nat, j: Nat, l: Nat) -> Nat:
    return j if l == i else (i if l == j else l)
def co(p: Real, d: Real) -> Real:
    return 2/sqrt(pi)*(sqrt(p)*boys(0,p*d))
def S(a: Nat, b: Nat) -> Real:
    return c(a)*c(b)*prod(sqrt(w(a,i)*w(b,i)/(w(a,i)+w(b,i))/pi)*exp(-(w(a,i)*w(b,i)/(w(a,i)+w(b,i)))*(z(b,i,k)-z(a,i,k))**2) for i in range(5) for k in range(3))
def W(a: Nat, b: Nat, i: Nat) -> Real:
    return w(a,i)+w(b,i)
def Z(a: Nat, b: Nat, i: Nat, k: Nat) -> Real:
    return (w(a,i)*z(a,i,k)+w(b,i)*z(b,i,k))/W(a,b,i)
def nu(a: Nat, b: Nat, i: Nat, x: Real, y: Real) -> Real:
    return co(W(a,b,i),(x-Z(a,b,i,0))**2+(y-Z(a,b,i,1))**2+(0-Z(a,b,i,2))**2)
def V(a: Nat, b: Nat) -> Real:
    return sum(sum(co(W(a,b,i)*W(a,b,j)/(W(a,b,i)+W(a,b,j)),sum((Z(a,b,i,k)-Z(a,b,j,k))**2 for k in range(3))) if j<i else 0 for j in range(5))-(5*nu(a,b,i,0.286,0.973)+nu(a,b,i,-1.444,0.214)+nu(a,b,i,-0.65,-1.747)+nu(a,b,i,0.665,-3.333)) for i in range(5))
def T(a: Nat, b: Nat) -> Real:
    return sum(2*w(a,i)*w(b,i)*(1/(2*W(a,b,i))+(Z(a,b,i,k)-z(a,i,k))*(Z(a,b,i,k)-z(b,i,k))) for i in range(5) for k in range(3))
assert all(0<w(a,i) for a in range(M()) for i in range(5))
assert all(i==j or (i<3 and 3<=j) or (j<3 and 3<=i) or all(J(i,j,a)<M() and J(i,j,J(i,j,a))==a and c(J(i,j,a))==-c(a) and all(w(J(i,j,a),sw(i,j,l))==w(a,l) and all(z(J(i,j,a),sw(i,j,l),k)==z(a,l,k) for k in range(3)) for l in range(5)) for a in range(M())) for i in range(5) for j in range(5))
SS=sum(S(a,b) for a in range(M()) for b in range(M()))
TT=sum(S(a,b)*T(a,b) for a in range(M()) for b in range(M()))
VV=sum(S(a,b)*V(a,b) for a in range(M()) for b in range(M()))
assert 0<SS
assert (TT+VV)/SS < -30.7648
```

The certificate's arrays, by value or by size: M = 840; J: 5 × 5 × 840; c: 840; w: 840 × 5; z: 840 × 5 × 3.

## Proof

Comments that start with `-->` or `/->` are Lean's own output: what is new in the first goal and its hypotheses before the next tactic, apart from very long entries. In them, … is a subterm that hasn't changed since that goal or hypothesis was last shown.

```lean
noncomputable section
open Real Set Filter Topology
abbrev X := Fin 5 → Space
def Has {α} [MeasureSpace α] (f:α→ℝ) (v:ℝ) := Integrable f ∧ ∫ x,f x=v
section
variable {α:Type} [MeasureSpace α] {f g:α→ℝ} {u v:ℝ}
lemma Has.cg (h:Has f u) (a:∀x,f x=g x) (b:u=v):Has g v := by rwa [←funext a,←b]
lemma Has.mul (h:Has f u) (c:ℝ):Has (fun x=>c*f x) (c*u) := ⟨h.1.const_mul c,by rw [integral_const_mul,h.2]⟩
lemma Has.add (h:Has f u) (k:Has g v):Has (fun x=>f x+g x) (u+v) := ⟨h.1.add k.1,by rw [integral_add h.1 k.1,h.2,k.2]⟩
lemma Has.sub (h:Has f u) (k:Has g v):Has (fun x=>f x-g x) (u-v) := ⟨h.1.sub k.1,by rw [integral_sub h.1 k.1,h.2,k.2]⟩
lemma hsum {ι} {s:Finset ι} {f:ι→α→ℝ} {v:ι→ℝ} (h:∀i∈s,Has (f i) (v i)):Has (fun x=>∑i∈s,f i x) (∑i∈s,v i) := …  -- left out, as it's much like another proof
lemma hne (h:∫x,f x=u) (k:u≠0):Has f u := ⟨Integrable.of_integral_ne_zero (h ▸ k),h⟩
lemma hprod {n} {f:Fin n→α→ℝ} {v:Fin n→ℝ} [SigmaFinite (volume:Measure α)] (h:∀i,Has (f i) (v i)):Has (fun x:Fin n→α=>∏i,f i (x i)) (∏i,v i) :=
 ⟨Integrable.fintype_prod fun i=>(h i).1,by rw [integral_fintype_prod_volume_eq_prod];simp only [(h _).2]⟩
lemma hone {n} {f:Fin n→α→ℝ} [SigmaFinite (volume:Measure α)] (h:∀i,Has (f i) 1) (i) (k:Has (fun x=>f i x*g x) v):Has (fun x:Fin n→α=>(∏j,f j (x j))*g (x i)) v := by
 refine (hprod (f:=fun j x=>f j x*if j=i then g x else 1) (v:=fun j=>if j=i then v else 1) fun j=>?_).cg (fun x=>?_) (by simp)
 · by_cases e:j=i <;> simp [e,k,h]
 · rw [Finset.prod_mul_distrib];simp
end
lemma hsp {f:(Fin 3→ℝ)→ℝ} {v} (h:Has f v):Has (fun x:Space=>f x.ofLp) v := by
 have m:=PiLp.volume_preserving_ofLp (Fin 3)
 exact ⟨m.integrable_comp_of_integrable h.1,(m.integral_comp (MeasurableEquiv.toLp 2 _).symm.measurableEmbedding f).trans h.2⟩
lemma slice {f:X→ℝ} (h:Integrable f) (i:Fin 5):∫x,f x=∫z:Fin 4→Space,∫y:Space,f (i.insertNth y z) := by
 have m:=(volume_preserving_piFinSuccAbove (fun _:Fin 5=>Space) i).symm
 --> m : MeasurePreserving (⇑(MeasurableEquiv.piFinSuccAbove (fun x => Space) i).symm) volume volume
 rw [←m.integral_comp']
 --> ⊢ ∫ (x : Space × (Fin 4 → Space)), f ((MeasurableEquiv.piFinSuccAbove (fun x => Space) i).symm x) ∂volume = …
 exact integral_prod_symm _ (m.integrable_comp_of_integrable h)
def n1 (p P x:ℝ):=√(p/π)*exp (-p*(x-P)^2)
lemma n1i {p} (h:0<p) (P):Has (n1 p P) 1 := by
 refine hne ?_ one_ne_zero
 unfold n1
 rw [integral_const_mul,integral_sub_right_eq_self (fun x=>exp (-p*x^2)),integral_gaussian,←sqrt_mul (by positivity),sqrt_eq_one]
 field_simp
lemma nm {a b} (h:0<a) (k:0<b) (A B x):n1 a A x*n1 b B x=n1 (a*b/(a+b)) A B*n1 (a+b) ((a*A+b*B)/(a+b)) x := by
 unfold n1
 --> ⊢ √(a / π) * rexp (-a * (x - A) ^ 2) * (√(b / π) * rexp (-b * (x - B) ^ 2)) = √(a * b / (a + b) / π) * rexp (-(a * b / (a + b)) * (B - A) ^ 2) * (√((a + b) / π) * rexp (-(a + b) * (x - (a * A + b * B) / (a + b)) ^ 2))
 rw [mul_mul_mul_comm,mul_mul_mul_comm _ (exp _),←exp_add,←exp_add,←sqrt_mul (by positivity),←sqrt_mul (by positivity)]
 --> ⊢ √(a / π * (b / π)) * rexp (-a * (x - A) ^ 2 + -b * (x - B) ^ 2) = √(a * b / (a + b) / π * ((a + b) / π)) * rexp (-(a * b / (a + b)) * (B - A) ^ 2 + -(a + b) * (x - (a * A + b * B) / (a + b)) ^ 2)
 congr 2 <;> field_simp <;> ring
lemma cv {p s} (h:0<p) (k:0 ≤ s) (P C):Has (fun x=>n1 p P x*exp (-s*(x-C)^2)) (√(p/(p+s))*exp (-(p*s/(p+s))*(C-P)^2)) := by
 refine ((n1i (p:=p+s) (by positivity) ((p*P+s*C)/(p+s))).mul _).cg (fun x=>?_) (mul_one _)
 --> x : ℝ
 --> ⊢ √(p / (p + s)) * … * n1 (p + s) ((p * P + s * C) / (p + s)) x = n1 p P x * rexp (-s * (x - C) ^ 2)
 unfold n1
 --> ⊢ … * (√((p + s) / π) * rexp (-(p + s) * (x - (p * P + s * C) / (p + s)) ^ 2)) = √(p / π) * rexp (-p * (x - P) ^ 2) * rexp (-s * (x - C) ^ 2)
 rw [mul_mul_mul_comm,←exp_add,←sqrt_mul (by positivity),mul_assoc,←exp_add]
 --> ⊢ √(p / (p + s) * ((p + s) / π)) * rexp (-(p * s / (p + s)) * (C - P) ^ 2 + -(p + s) * (x - (p * P + s * C) / (p + s)) ^ 2) = √(p / π) * rexp (-p * (x - P) ^ 2 + -s * (x - C) ^ 2)
 congr 2 <;> field_simp <;> ring
lemma nd (p P x):HasDerivAt (n1 p P) (n1 p P x*(-2*p*(x-P))) x := by
 refine (((((hasDerivAt_id' x).sub_const P).fun_pow 2).const_mul (-p)).exp.const_mul √(p/π)).congr_deriv ?_
 --> ⊢ √(p / π) * (rexp (-p * (x - P) ^ 2) * (-p * (↑2 * (x - P) ^ (2 - 1) * 1))) = n1 p P x * (-2 * p * (x - P))
 simp only [n1];norm_num;/-> ⊢ √(p / π) * (rexp (-(p * (x - P) ^ 2)) * (p * (2 * (x - P)))) = √(p / π) * rexp (-(p * (x - P) ^ 2)) * (2 * p * (x - P)) -/ ring
lemma mom {p} (h:0<p) (P A B):Has (fun x=>n1 p P x*((x-A)*(x-B))) (1/(2*p)+(P-A)*(P-B)) := …  -- left out, as it's proved elsewhere
def n3 (p:ℝ) (P x:Space):=∏k,n1 p (P k) (x k)
lemma n3i {p} (h:0<p) (P):Has (n3 p P) 1 := (hsp (hprod fun k=>n1i h (P k))).cg (fun _=>rfl) (by simp)
lemma ns (x:Space):‖x‖^2=∑k,x k^2 := by simp [EuclideanSpace.norm_sq_eq]
lemma cv3 {p s} (h:0<p) (k:0 ≤ s) (P C:Space):Has (fun x=>n3 p P x*exp (-s*‖x-C‖^2)) (√(p/(p+s))^3*exp (-(p*s/(p+s))*‖C-P‖^2)) := by
 refine (hsp (hprod fun i=>cv h k (P i) (C i))).cg (fun x=>?_) ?_ <;> simp only [n3,ns,Finset.mul_sum,exp_sum,Finset.prod_mul_distrib,PiLp.sub_apply,Fin.prod_const]
lemma boy {p:ℝ} (h:0<p) (D:ℝ):∫t in Ioi (0:ℝ),√(p/(p+t^2))^3*exp (-(p*t^2/(p+t^2))*D)=√p*Numerics.boys 0 (p*D) := …  -- left out, as it's proved elsewhere
lemma cou {f d:X→ℝ} {p D:ℝ} (h:0<p) (cf:Continuous f) (cd:Continuous d) (f0:∀x,0 ≤ f x) (d0:∀x,0 ≤ d x)
 (H:∀s,0 ≤ s→∫x,f x*exp (-s*d x^2)=√(p/(p+s))^3*exp (-(p*s/(p+s))*D)):Has (fun x=>f x*(1/d x)) (Numerics.co p D) := by
 have b:0<Numerics.boys 0 (p*D):=intervalIntegral.intervalIntegral_pos_of_pos (Continuous.intervalIntegrable (by fun_prop) _ _) (fun x=>by simp [exp_pos]) one_pos
 have K (t:ℝ):=H _ (sq_nonneg t)
 --> K : ∀ (t : ℝ), ∫ (x : X), f x * rexp (-t ^ 2 * d x ^ 2) = √(p / (p + t ^ 2)) ^ 3 * rexp (-(p * t ^ 2 / (p + t ^ 2)) * D)
 have I:Integrable (Function.uncurry fun (t:ℝ) x=>f x*exp (-t^2*d x^2)) ((volume.restrict (Ioi 0)).prod volume) := by
  refine (integrable_prod_iff (Continuous.aestronglyMeasurable (by fun_prop))).2 ⟨.of_forall fun t=>(hne (K t) (by positivity)).1,.of_integral_ne_zero ?_⟩
  --> ⊢ ∫ (a : ℝ) in Ioi 0, ∫ (y : X), ‖Function.uncurry (fun t x => f x * rexp (-t ^ 2 * d x ^ 2)) (a, y)‖ ≠ 0
  simp only [Function.uncurry,norm_of_nonneg (mul_nonneg (f0 _) (exp_pos _).le),K,boy h];/-> ⊢ √p * Numerics.boys 0 (p * D) ≠ 0 -/ positivity
 have e:=integral_integral_swap I
 --> e : ∫ (x : ℝ) in Ioi 0, ∫ (y : X), f y * rexp (-x ^ 2 * d y ^ 2) = ∫ (y : X), ∫ (x : ℝ) in Ioi 0, f y * rexp (-x ^ 2 * d y ^ 2)
 have G (x):∫t in Ioi (0:ℝ),f x*exp (-t^2*d x^2)=√π/2*(f x*(1/d x)) := by
  simp only [show ∀t:ℝ,-t^2*d x^2= -d x^2*t^2 from fun t=>by ring]
  --> ⊢ ∫ (t : ℝ) in Ioi 0, f x * rexp (-d x ^ 2 * t ^ 2) = √π / 2 * (f x * (1 / d x))
  rw [integral_const_mul,integral_gaussian_Ioi,sqrt_div pi_pos.le,sqrt_sq (d0 x)];/-> ⊢ f x * (√π / d x / 2) = √π / 2 * (f x * (1 / d x)) -/ ring
 simp only [K,G,boy h] at e
 --> e : √p * Numerics.boys 0 (p * D) = ∫ (y : X), √π / 2 * (f y * (1 / d y))
 unfold Numerics.co
 --> ⊢ Has (fun x => f x * (1 / d x)) (2 / √π * (√p * Numerics.boys 0 (p * D)))
 refine hne ?_ (by positivity)
 --> ⊢ ∫ (x : X), f x * (1 / d x) = 2 / √π * (√p * Numerics.boys 0 (p * D))
 rw [e,integral_const_mul];/-> ⊢ ∫ (x : X), f x * (1 / d x) = 2 / √π * (√π / 2 * ∫ (a : X), f a * (1 / d a)) -/ field_simp
def G (p:Fin 5→ℝ) (P x:X):=∏i,n3 (p i) (P i) (x i)
@[fun_prop] lemma Gs (p P):ContDiff ℝ (⊤:ℕ∞) (G p P) := by unfold G n3 n1;/-> ⊢ ContDiff ℝ ↑⊤ fun x => ∏ i, ∏ k, √(p i / π) * rexp (-p i * ((x i).ofLp k - (P i).ofLp k) ^ 2) -/ fun_prop
section
variable {p:Fin 5→ℝ} (h:∀i,0<p i) (P:X)
include h
lemma Gp (x):0<G p P x := Finset.prod_pos fun i _=>Finset.prod_pos fun k _=>by have:=h i;unfold n1;/-> this : 0 < p i  ⊢ 0 < √(p i / π) * rexp (-p i * ((x i).ofLp k - (P i).ofLp k) ^ 2) -/ positivity
lemma Gi:Has (G p P) 1 := (hprod fun i=>n3i (h i) (P i)).cg (fun _=>rfl) (by simp)
lemma Gn (i) (C:Space):Has (fun x=>G p P x*(1/‖x i-C‖)) (Numerics.co (p i) (‖C-P i‖^2)) :=
 cou (h i) (Gs _ _).continuous (by fun_prop) (fun x=>(Gp h P x).le) (fun _=>norm_nonneg _) fun s k=>(hone (fun i=>n3i (h i) (P i)) i (cv3 (h i) k (P i) C)).2
lemma Ge (i j) (e:j≠i):Has (fun x=>G p P x*(1/‖x i-x j‖)) (Numerics.co (p i*p j/(p i+p j)) (‖P i-P j‖^2)) := by
 have a:=h i;have b:=h j
 --> a : 0 < p i;  b : 0 < p j
 refine cou (by positivity) (Gs _ _).continuous (by fun_prop) (fun x=>(Gp h P x).le) (fun _=>norm_nonneg _) fun s k=>?_
 --> s : ℝ;  k : 0 ≤ s
 --> ⊢ ∫ (x : X), G p P x * rexp (-s * ‖x i - x j‖ ^ 2) = √(p i * p j / (p i + p j) / (p i * p j / (p i + p j) + s)) ^ 3 * rexp (-(p i * p j / (p i + p j) * s / (p i * p j / (p i + p j) + s)) * ‖P i - P j‖ ^ 2)
 rw [slice ((Gi h P).1.mul_bdd (c:=1) (Continuous.aestronglyMeasurable (by fun_prop)) (.of_forall fun x=>by simp;positivity)) i]
 --> ⊢ ∫ (z : Fin 4 → Space) (y : Space), G p P (i.insertNth y z) * rexp (-s * ‖i.insertNth y z i - i.insertNth y z j‖ ^ 2) = …
 obtain ⟨j,rfl⟩:=Fin.exists_succAbove_eq e
 --> j : Fin 4;  e : i.succAbove j ≠ i;  b : 0 < p (i.succAbove j)
 --> ⊢ ∫ (z : Fin 4 → Space) (y : Space), G p P (i.insertNth y z) * rexp (-s * ‖i.insertNth y z i - i.insertNth y z (i.succAbove j)‖ ^ 2) = √(p i * p (i.succAbove j) / (p i + p (i.succAbove j)) / (p i * p (i.succAbove j) / (p i + p (i.succAbove j)) + s)) ^ 3 * rexp (-(p i * p (i.succAbove j) / (p i + p (i.succAbove j)) * s / (p i * p (i.succAbove j) / (p i + p (i.succAbove j)) + s)) * ‖P i - P (i.succAbove j)‖ ^ 2)
 refine (((hone (fun l=>n3i (h (i.succAbove l)) (P (i.succAbove l))) j (cv3 (s:=p i*s/(p i+s)) b (by positivity) _ (P i))).mul (√(p i/(p i+s))^3)).cg (fun z=>?_) ?_).2
 --> z : Fin 4 → Space
 --> ⊢ √(p i / (p i + s)) ^ 3 * ((∏ j, n3 (p (i.succAbove j)) (P (i.succAbove j)) (z j)) * rexp (-(p i * s / (p i + s)) * ‖z j - P i‖ ^ 2)) = ∫ (y : Space), …
 · simp only [G,Fin.prod_univ_succAbove _ i,Fin.insertNth_apply_same,Fin.insertNth_apply_succAbove,mul_right_comm (n3 _ _ _) _ (exp _)]
   --> ⊢ … = ∫ (y : Space), n3 (p i) (P i) y * rexp (-s * ‖y - z j‖ ^ 2) * ∏ j, n3 (p (i.succAbove j)) (P (i.succAbove j)) (z j)
   rw [integral_mul_const,(cv3 a k _ _).2];/-> ⊢ … = √(p i / (p i + s)) ^ 3 * rexp (-(p i * s / (p i + s)) * ‖z j - P i‖ ^ 2) * … -/ ring
 --> ⊢ √(p i / (p i + s)) ^ 3 * (√(p (i.succAbove j) / (p (i.succAbove j) + p i * s / (p i + s))) ^ 3 * rexp (-(p (i.succAbove j) * (p i * s / (p i + s)) / (p (i.succAbove j) + p i * s / (p i + s))) * ‖P i - P (i.succAbove j)‖ ^ 2)) = …
 · rw [←mul_assoc,←mul_pow,←sqrt_mul (by positivity)]
   --> ⊢ √(p i / (p i + s) * …) ^ 3 * … = …
   congr 3 <;> field_simp <;> ring
end
def ev (i:Fin 5) (k:Fin 3):X:=Pi.single i (EuclideanSpace.single k 1)
lemma line {f:X→ℝ} (h:Differentiable ℝ f) (x v:X) (r:ℝ):HasDerivAt (fun t:ℝ=>f (x+t•v)) (fderiv ℝ f (x+r•v) v) r :=
 ((h _).hasFDerivAt.comp_hasDerivAt r (((hasDerivAt_id' r).smul_const v).const_add x)).congr_deriv (by simp)
lemma Gd (p P x i k):HasDerivAt (fun t:ℝ=>G p P (x+t•ev i k)) (G p P x*(-2*p i*(x i k-P i k))) 0 := by
 have e (x):G p P x=(∏i,∏k:Fin 3,√(p i/π))*exp (∑i,∑k,-p i*(x i k-P i k)^2) := by simp only [G,n3,n1,exp_sum,Finset.prod_mul_distrib]
 simp only [e]
 --> ⊢ HasDerivAt (fun t => (∏ i, ∏ k, √(p i / π)) * rexp (∑ x_1, ∑ x_2, -p x_1 * (((x + t • ev i k) x_1).ofLp x_2 - (P x_1).ofLp x_2) ^ 2)) ((∏ i, ∏ k, √(p i / π)) * rexp (∑ x_1, ∑ x_2, -p x_1 * ((x x_1).ofLp x_2 - (P x_1).ofLp x_2) ^ 2) * …) 0
 refine ((HasDerivAt.fun_sum fun j _=>HasDerivAt.fun_sum fun l _=>(((((hasDerivAt_id' (0:ℝ)).mul_const (ev i k j l)).const_add (x j l)).sub_const (P j l)).fun_pow 2).const_mul (-p j)).exp.const_mul _).congr_deriv ?_
 --> ⊢ (∏ i, ∏ k, √(p i / π)) * (rexp (∑ i_1, ∑ i_2, -p i_1 * ((x i_1).ofLp i_2 + 0 * (ev i k i_1).ofLp i_2 - (P i_1).ofLp i_2) ^ 2) * ∑ i_1, ∑ i_2, -p i_1 * (↑2 * ((x i_1).ofLp i_2 + 0 * (ev i k i_1).ofLp i_2 - (P i_1).ofLp i_2) ^ (2 - 1) * (1 * (ev i k i_1).ofLp i_2))) = … * …
 simp only [zero_mul,add_zero,mul_assoc]
 --> ⊢ (∏ i, ∏ k, √(p i / π)) * (… * ∑ x_1, ∑ x_2, -p x_1 * (↑2 * (((x x_1).ofLp x_2 - (P x_1).ofLp x_2) ^ (2 - 1) * (1 * (ev i k x_1).ofLp x_2)))) = (∏ i, ∏ k, √(p i / π)) * (rexp (∑ x_1, ∑ x_2, -p x_1 * ((x x_1).ofLp x_2 - (P x_1).ofLp x_2) ^ 2) * (-2 * (p i * ((x i).ofLp k - (P i).ofLp k))))
 congr 2
 --> ⊢ ∑ x_1, ∑ x_2, -p x_1 * (↑2 * (((x x_1).ofLp x_2 - (P x_1).ofLp x_2) ^ (2 - 1) * (1 * (ev i k x_1).ofLp x_2))) = -2 * (p i * ((x i).ofLp k - (P i).ofLp k))
 rw [Fintype.sum_eq_single i (fun j h=>by simp [ev,h]),Fintype.sum_eq_single k (fun j h=>by simp [ev,h])]
 --> ⊢ -p i * (↑2 * (((x i).ofLp k - (P i).ofLp k) ^ (2 - 1) * (1 * (ev i k i).ofLp k))) = …
 simp [ev];/-> ⊢ p i * (2 * ((x i).ofLp k - (P i).ofLp k)) = 2 * (p i * ((x i).ofLp k - (P i).ofLp k)) -/ ring
lemma ray (f:X→ℝ) (i) (C:Space) (H:∀x:X,x i=C→∀v:Space,‖v‖=1→0 ≤ ∫r in Ioi (0:ℝ),r^2*f (x+r•(Pi.single i v:X))):0 ≤ ∫x,f x := by
 by_cases I:Integrable f
 swap;/-> I : ¬Integrable f volume -/ rw [integral_undef I]
 --> I : Integrable f volume
 rw [slice I i]
 --> ⊢ 0 ≤ ∫ (z : Fin 4 → Space) (y : Space), f (i.insertNth y z)
 refine integral_nonneg fun z=>?_
 --> z : Fin 4 → Space  ⊢ 0 z ≤ ∫ (y : Space), f (i.insertNth y z)
 change (0:ℝ) ≤ ∫y:Space,f (i.insertNth y z)
 rw [←integral_add_left_eq_self _ C]
 --> ⊢ 0 ≤ ∫ (x : Space), f (i.insertNth (C + x) z) ∂volume
 let g:=fun y:Space=>f (i.insertNth (C+y) z)
 have e:=(volume:Measure Space).measurePreserving_homeomorphUnitSphereProd.integral_comp (Homeomorph.measurableEmbedding _) (fun q=>g ((homeomorphUnitSphereProd Space).symm q))
 --> e : ∫ (x : ↑{0}ᶜ), g ↑((homeomorphUnitSphereProd Space).symm ((homeomorphUnitSphereProd Space) x)) ∂Measure.comap Subtype.val volume = ∫ (y : ↑(Metric.sphere 0 1) × ↑(Ioi 0)), g ↑((homeomorphUnitSphereProd Space).symm y) ∂volume.toSphere.prod (Measure.volumeIoiPow (Module.finrank ℝ Space - 1))
 simp only [Homeomorph.symm_apply_apply] at e
 --> e : ∫ (x : ↑{0}ᶜ), g ↑x ∂Measure.comap Subtype.val volume = …
 rw [integral_subtype_comap (measurableSet_singleton _).compl g,restrict_compl_singleton] at e
 --> e : ∫ (x : Space), g x ∂volume = …
 change 0 ≤ ∫y,g y
 rw [e]
 --> ⊢ 0 ≤ ∫ (y : ↑(Metric.sphere 0 1) × ↑(Ioi 0)), g ↑((homeomorphUnitSphereProd Space).symm y) ∂volume.toSphere.prod (Measure.volumeIoiPow (Module.finrank ℝ Space - 1))
 by_contra n
 --> n : ¬0 ≤ ∫ (y : ↑(Metric.sphere 0 1) × ↑(Ioi 0)), g ↑((homeomorphUnitSphereProd Space).symm y) ∂volume.toSphere.prod (Measure.volumeIoiPow (Module.finrank ℝ Space - 1))
 --> ⊢ False
 apply n
 --> ⊢ 0 ≤ ∫ (y : ↑(Metric.sphere 0 1) × ↑(Ioi 0)), g ↑((homeomorphUnitSphereProd Space).symm y) ∂volume.toSphere.prod (Measure.volumeIoiPow (Module.finrank ℝ Space - 1))
 rw [integral_prod _ (.of_integral_ne_zero (not_le.1 n).ne)]
 --> ⊢ 0 ≤ ∫ (x : ↑(Metric.sphere 0 1)), ∫ (y : ↑(Ioi 0)), g ↑(… (x, y)) ∂Measure.volumeIoiPow (Module.finrank ℝ Space - 1) ∂volume.toSphere
 refine integral_nonneg fun v=>?_
 --> v : ↑(Metric.sphere 0 1)  ⊢ 0 v ≤ ∫ (y : ↑(Ioi 0)), g ↑(… (v, y)) ∂…
 simp only [Measure.volumeIoiPow,ENNReal.ofReal,finrank_euclideanSpace_fin]
 --> ⊢ 0 v ≤ ∫ (y : ↑(Ioi 0)), … ∂(Measure.comap Subtype.val volume).withDensity fun r => ↑(↑r ^ (3 - 1)).toNNReal
 rw [integral_withDensity_eq_integral_smul (by fun_prop)]
 --> ⊢ 0 v ≤ ∫ (x : ↑(Ioi 0)), (↑x ^ (3 - 1)).toNNReal • g ↑(… (v, x)) ∂Measure.comap Subtype.val volume
 refine (H (i.insertNth C z) (by simp) v (by simp)).trans_eq ?_
 --> ⊢ ∫ (r : ℝ) in Ioi 0, r ^ 2 * f (i.insertNth C z + r • Pi.single i ↑v) = …
 rw [←integral_subtype_comap measurableSet_Ioi]
 --> ⊢ ∫ (x : ↑(Ioi 0)), ↑x ^ 2 * f (i.insertNth C z + ↑x • Pi.single i ↑v) ∂Measure.comap Subtype.val volume = …
 congr 1;funext r
 --> r : ↑(Ioi 0)
 --> ⊢ ↑r ^ 2 * f (i.insertNth C z + ↑r • Pi.single i ↑v) = (↑r ^ (3 - 1)).toNNReal • g ↑(… (v, r))
 rw [NNReal.smul_def,Real.coe_toNNReal _ (sq_nonneg _)]
 --> ⊢ … = ↑r ^ 2 • …
 simp only [g,smul_eq_mul]
 --> ⊢ … = ↑r ^ 2 * f (i.insertNth (C + …) z)
 congr 2;funext j
 --> j : Fin 5  ⊢ … j = i.insertNth … z j
 induction j using i.succAboveCases <;> simp
def Ric (Z b:ℝ) (w:ℝ→ℝ):=Continuous w ∧ 0 ≤ b ∧ ∃f:Polynomial ℝ,f.eval b=0 ∧ ∀r,0 ≤ r→ r ≤ b→2*f.eval r+r*(f.derivative.eval r+f.eval r^2) ≤ 2*r*w r-2*Z
abbrev K (f:X→ℝ):=kinetic (fun _=>1) f
def Ki (f:X→ℝ) (i) (x):=∑k,fderiv ℝ f x (ev i k)^2/(2*1)
lemma Kc {f:X→ℝ} (h:ContDiff ℝ (⊤:ℕ∞) f) (i):Continuous (Ki f i) := by
 have:=h.continuous_fderiv (by simp)
 --> this : Continuous (fderiv ℝ f)
 unfold Ki;/-> ⊢ Continuous fun x => ∑ k, (fderiv ℝ f x) (ev i k) ^ 2 / (2 * 1) -/ fun_prop
lemma ball {Z b w} (R:Ric Z b w) {f:X→ℝ} (h:ContDiff ℝ (⊤:ℕ∞) f) (i) (C:Space):0 ≤ ∫x:X,if ‖x i-C‖ ≤ b then Ki f i x+(w ‖x i-C‖-Z/‖x i-C‖)*f x^2 else 0 := by
 obtain ⟨cw,b0,p,pb,R⟩:=R
 --> cw : Continuous w;  b0 : 0 ≤ b;  p : Polynomial ℝ;  pb : Polynomial.eval b p = 0
 --> R : ∀ (r : ℝ), 0 ≤ r → r ≤ b → 2 * Polynomial.eval r p + r * (Polynomial.eval r (Polynomial.derivative p) + Polynomial.eval r p ^ 2) ≤ 2 * r * w r - 2 * Z
 refine ray _ i C fun x hx v hv=>?_
 --> x : X;  hx : x i = C;  v : Space;  hv : ‖v‖ = 1
 --> ⊢ 0 ≤ ∫ (r : ℝ) in Ioi 0, r ^ 2 * if ‖(x + r • Pi.single i v) i - C‖ ≤ b then Ki f i (x + r • Pi.single i v) + (w ‖(x + r • Pi.single i v) i - C‖ - Z / ‖(x + r • Pi.single i v) i - C‖) * f (x + r • Pi.single i v) ^ 2 else 0
 let V:X:=Pi.single i v
 have cs (y):fderiv ℝ f y V^2 ≤ 2*Ki f i y := by
  have e:V=∑k,v k•ev i k := by
   ext j l
   --> j : Fin 5;  l : Fin 3  ⊢ (V j).ofLp l = ((∑ k, v.ofLp k • ev i k) j).ofLp l
   by_cases e:j=i <;> simp [V,ev,e,Pi.single_apply]
  have:=Finset.sum_mul_sq_le_sq_mul_sq .univ (fun k=>v k) (fun k=>fderiv ℝ f y (ev i k))
  --> this : (∑ i_1, v.ofLp i_1 * (fderiv ℝ f y) (ev i i_1)) ^ 2 ≤ (∑ i, v.ofLp i ^ 2) * ∑ i_1, (fderiv ℝ f y) (ev i i_1) ^ 2
  rw [←ns,hv] at this
  --> this : (∑ i_1, v.ofLp i_1 * (fderiv ℝ f y) (ev i i_1)) ^ 2 ≤ 1 ^ 2 * ∑ i_1, (fderiv ℝ f y) (ev i i_1) ^ 2
  simp only [e,map_sum,map_smul,smul_eq_mul,Ki,←Finset.sum_div];/-> ⊢ (∑ x, v.ofLp x * (fderiv ℝ f y) (ev i x)) ^ 2 ≤ 2 * ((∑ i_1, (fderiv ℝ f y) (ev i i_1) ^ 2) / (2 * 1)) -/ linarith
 have d (r:ℝ):=(((hasDerivAt_pow 2 r).fun_mul (p.hasDerivAt r)).fun_mul ((line (h.differentiable (by simp)) x V r).fun_pow 2)).div_const 2
 --> d : ∀ (r : ℝ), HasDerivAt (fun x_1 => x_1 ^ 2 * Polynomial.eval x_1 p * f (x + x_1 • V) ^ 2 / 2) (((↑2 * r ^ (2 - 1) * Polynomial.eval r p + r ^ 2 * Polynomial.eval r (Polynomial.derivative p)) * f (x + r • V) ^ 2 + r ^ 2 * Polynomial.eval r p * (↑2 * f (x + r • V) ^ (2 - 1) * (fderiv ℝ f (x + r • V)) V)) / 2) r
 have c1:=Kc h i;have c2:=h.continuous
 --> c1 : Continuous (Ki f i);  c2 : Continuous f
 have B:=intervalIntegral.sub_le_integral_of_hasDeriv_right_of_le (φ:=fun r=>r^2*Ki f i (x+r•V)+(r^2*w r-r*Z)*f (x+r•V)^2) b0 (fun r _=>(d r).continuousAt.continuousWithinAt) (fun r _=>(d r).hasDerivWithinAt) (Continuous.integrableOn_Icc (by fun_prop)) (fun r hr=>by
  --> r : ℝ;  hr : r ∈ Ioo 0 b
  --> ⊢ ((↑2 * r ^ (2 - 1) * Polynomial.eval r p + r ^ 2 * Polynomial.eval r (Polynomial.derivative p)) * f (x + r • V) ^ 2 + r ^ 2 * Polynomial.eval r p * (↑2 * f (x + r • V) ^ (2 - 1) * (fderiv ℝ f (x + r • V)) V)) / 2 ≤ r ^ 2 * Ki f i (x + r • V) + (r ^ 2 * w r - r * Z) * f (x + r • V) ^ 2
  have a:=mul_le_mul_of_nonneg_left (R r hr.1.le hr.2.le) (mul_nonneg hr.1.le (sq_nonneg (f (x+r•V))))
  --> a : r * f (x + r • V) ^ 2 * (2 * Polynomial.eval r p + r * (Polynomial.eval r (Polynomial.derivative p) + Polynomial.eval r p ^ 2)) ≤ r * f (x + r • V) ^ 2 * (2 * r * w r - 2 * Z)
  have b:=mul_le_mul_of_nonneg_left (cs (x+r•V)) (sq_nonneg r)
  --> b0 : 0 ≤ b✝;  pb : Polynomial.eval b✝ p = 0;  R : ∀ (r : ℝ), 0 ≤ r → r ≤ b✝ → …;  hr : r ∈ Ioo 0 b✝
  --> b : r ^ 2 * (fderiv ℝ f (x + r • V)) V ^ 2 ≤ r ^ 2 * (2 * Ki f i (x + r • V))
  norm_num
  --> ⊢ ((2 * r * Polynomial.eval r p + …) * f (x + r • V) ^ 2 + r ^ 2 * Polynomial.eval r p * (2 * f (x + r • V) * (fderiv ℝ f (x + r • V)) V)) / 2 ≤ …
  linarith [sq_nonneg (r*(fderiv ℝ f (x+r•V) V-p.eval r*f (x+r•V)))])
 --> B : b ^ 2 * Polynomial.eval b p * f (x + b • V) ^ 2 / 2 - 0 ^ 2 * Polynomial.eval 0 p * f (x + 0 • V) ^ 2 / 2 ≤ ∫ (y : ℝ) in 0..b, y ^ 2 * Ki f i (x + y • V) + (y ^ 2 * w y - y * Z) * f (x + y • V) ^ 2
 refine le_trans (le_of_eq (by simp [pb])) (B.trans_eq ?_)
 --> ⊢ ∫ (y : ℝ) in 0..b, y ^ 2 * Ki f i (x + y • V) + (y ^ 2 * w y - y * Z) * f (x + y • V) ^ 2 = …
 rw [intervalIntegral.integral_of_le b0,←Ioi_inter_Iic,←setIntegral_indicator measurableSet_Iic]
 --> ⊢ ∫ (x_1 : ℝ) in Ioi 0, (Iic b).indicator (fun x_2 => x_2 ^ 2 * Ki f i (x + x_2 • V) + (x_2 ^ 2 * w x_2 - x_2 * Z) * f (x + x_2 • V) ^ 2) x_1 ∂volume = …
 refine setIntegral_congr_fun measurableSet_Ioi fun r (hr:0<r)=>?_
 --> r : ℝ;  hr : 0 < r
 --> ⊢ (Iic b).indicator (fun x_1 => x_1 ^ 2 * Ki f i (x + x_1 • V) + (x_1 ^ 2 * w x_1 - x_1 * Z) * f (x + x_1 • V) ^ 2) r = …
 have e:‖(x+r•V) i-C‖=r:=by simp [V,hx,norm_smul,hv,hr.le]
 simp only [V] at e
 --> e : ‖(x + r • Pi.single i v) i - C‖ = r
 simp only [e,indicator,mem_Iic,V]
 --> ⊢ (if r ≤ b then r ^ 2 * Ki f i (x + r • Pi.single i v) + (r ^ 2 * w r - r * Z) * f (x + r • Pi.single i v) ^ 2 else 0) = r ^ 2 * if r ≤ b then Ki f i (x + r • Pi.single i v) + (w r - Z / r) * f (x + r • Pi.single i v) ^ 2 else 0
 split_ifs
 --> h✝ : r ≤ b  ⊢ … = r ^ 2 * (Ki f i (x + r • Pi.single i v) + …)
 · field_simp
 --> h✝ : ¬r ≤ b  ⊢ 0 = r ^ 2 * 0
 · simp
def EB:ℝ:=11107/1000
def wB (r:ℝ):ℝ:=-92403366892050292500000*r^(2:ℕ)/188925101959949357205931 - 27567963684249626539416*r/5384076819341040000625 + 235650812358/73376268775+EB
lemma ricB : Ric 5 (1189/1000) wB := by
 refine ⟨by unfold wB; fun_prop,by norm_num,Polynomial.monomial 0 (-250027746151/50000000000)+Polynomial.monomial 1 (7645167/6250000)+Polynomial.monomial 2 (2809959/11890000)+Polynomial.monomial 3 (93286672/35343025)+Polynomial.monomial 4 (-19416330240/1680914269)+Polynomial.monomial 5 (81663639040000/1998607065841)+Polynomial.monomial 6 (-192169630720000000/2376343801284949)+Polynomial.monomial 7 … (the rest is mostly numbers)
def EH:ℝ:=551/250
def wH (r:ℝ):ℝ:=0+EH
lemma ricH : Ric 1 (7/10) wH := …  -- left out, as it's much like another proof
def C0:Space:=!₂[0.286,0.973,0]
def C1:Space:=!₂[-1.444,0.214,0]
def C2:Space:=!₂[-0.65,-1.747,0]
def C3:Space:=!₂[0.665,-3.333,0]
lemma d01:1.889174 ≤ ‖C0-C1‖ ∧ ‖C0-C1‖ ≤ 1.889175 := by
 constructor <;> apply le_of_sq_le_sq _ (by positivity) <;> rw [ns] <;> simp [C0,C1,Fin.sum_univ_three] <;> norm_num
lemma d02:2.876542 ≤ ‖C0-C2‖ ∧ ‖C0-C2‖ ≤ 2.876543 := …  -- left out, as it's much like another proof
lemma d12:2.115645 ≤ ‖C1-C2‖ ∧ ‖C1-C2‖ ≤ 2.115646 := …  -- left out, as it's much like another proof
lemma d03:4.322646 ≤ ‖C0-C3‖ ∧ ‖C0-C3‖ ≤ 4.322647 := …  -- left out, as it's much like another proof
lemma d13:4.126631 ≤ ‖C1-C3‖ ∧ ‖C1-C3‖ ≤ 4.126632 := …  -- left out, as it's much like another proof
lemma d23:2.060247 ≤ ‖C2-C3‖ ∧ ‖C2-C3‖ ≤ 2.060248 := …  -- left out, as it's much like another proof
lemma nr:6.74191 ≤ nuclearRepulsion nuclei ∧ nuclearRepulsion nuclei ≤ 6.74195 := by
 have:=inv_anti₀ (by norm_num) d01.1
 --> this : ‖C0 - C1‖⁻¹ ≤ 1.889174⁻¹
 have:=inv_anti₀ (by linarith [d01.1]) d01.2
 --> this : 1.889175⁻¹ ≤ ‖C0 - C1‖⁻¹
 have:=inv_anti₀ (by norm_num) d02.1
 --> this : ‖C0 - C2‖⁻¹ ≤ 2.876542⁻¹
 have:=inv_anti₀ (by linarith [d02.1]) d02.2
 --> this : 2.876543⁻¹ ≤ ‖C0 - C2‖⁻¹
 have:=inv_anti₀ (by norm_num) d12.1
 --> this : ‖C1 - C2‖⁻¹ ≤ 2.115645⁻¹
 have:=inv_anti₀ (by linarith [d12.1]) d12.2
 --> this : 2.115646⁻¹ ≤ ‖C1 - C2‖⁻¹
 have:=inv_anti₀ (by norm_num) d03.1
 --> this : ‖C0 - C3‖⁻¹ ≤ 4.322646⁻¹
 have:=inv_anti₀ (by linarith [d03.1]) d03.2
 --> this : 4.322647⁻¹ ≤ ‖C0 - C3‖⁻¹
 have:=inv_anti₀ (by norm_num) d13.1
 --> this : ‖C1 - C3‖⁻¹ ≤ 4.126631⁻¹
 have:=inv_anti₀ (by linarith [d13.1]) d13.2
 --> this : 4.126632⁻¹ ≤ ‖C1 - C3‖⁻¹
 have:=inv_anti₀ (by norm_num) d23.1
 --> this : ‖C2 - C3‖⁻¹ ≤ 2.060247⁻¹
 have:=inv_anti₀ (by linarith [d23.1]) d23.2
 --> this : 2.060248⁻¹ ≤ ‖C2 - C3‖⁻¹
 rw [show nuclei=[(5,C0),(1,C1),(1,C2),(1,C3)] from rfl]
 --> ⊢ 6.74191 ≤ nuclearRepulsion [(5, C0), (1, C1), (1, C2), (1, C3)] ∧ nuclearRepulsion [(5, C0), (1, C1), (1, C2), (1, C3)] ≤ 6.74195
 simp [nuclearRepulsion,div_eq_mul_inv]
 --> ⊢ 6.74191 ≤ 5 * ‖C0 - C1‖⁻¹ + (5 * ‖C0 - C2‖⁻¹ + 5 * ‖C0 - C3‖⁻¹) + (‖C1 - C2‖⁻¹ + ‖C1 - C3‖⁻¹ + ‖C2 - C3‖⁻¹) ∧ 5 * ‖C0 - C1‖⁻¹ + (5 * ‖C0 - C2‖⁻¹ + 5 * ‖C0 - C3‖⁻¹) + (‖C1 - C2‖⁻¹ + ‖C1 - C3‖⁻¹ + ‖C2 - C3‖⁻¹) ≤ 6.74195
 constructor <;> linarith
def vv (r:ℝ):ℝ:=max (1.08-1.1664*r) (-1.08)
def U (y:Space):=5*(1/‖y-C0‖)+1/‖y-C1‖+1/‖y-C2‖+1/‖y-C3‖
lemma ceq (x:X):coulomb nuclei x=∑i,((∑j∈Finset.Iio i,1/‖x i-x j‖)-U (x i)) := by
 simp [coulomb,nuclei,U,C0,C1,C2,C3,add_assoc,div_eq_mul_inv]
lemma tri (y a b:Space):‖a-b‖ ≤ ‖y-a‖+‖y-b‖ := by simpa only [dist_eq_norm] using dist_triangle_left a b y
lemma pair (x y:Space) (h:x≠y):vv ‖x-C0‖+vv ‖y-C0‖ ≤ 1/‖x-y‖ := by
 have p:0<‖x-y‖:=norm_pos_iff.2 (sub_ne_zero.2 h)
 have a:2.16-1.1664*‖x-y‖ ≤ 1/‖x-y‖:=by rw [le_div_iff₀ p];/-> ⊢ (2.16 - 1.1664 * ‖x - y‖) * ‖x - y‖ ≤ 1 -/ nlinarith [sq_nonneg (1.08*‖x-y‖-1)]
 have t:=dist_triangle_right x y C0
 --> t : dist x y ≤ dist x C0 + dist y C0
 simp only [dist_eq_norm] at t
 --> t : ‖x - y‖ ≤ ‖x - C0‖ + ‖y - C0‖
 simp only [vv,max_def]
 --> ⊢ ((if 1.08 - 1.1664 * ‖x - C0‖ ≤ -1.08 then -1.08 else 1.08 - 1.1664 * ‖x - C0‖) + if 1.08 - 1.1664 * ‖y - C0‖ ≤ -1.08 then -1.08 else 1.08 - 1.1664 * ‖y - C0‖) ≤ 1 / ‖x - y‖
 split_ifs <;> linarith [one_div_pos.2 p,norm_nonneg (x-C0),norm_nonneg (y-C0)]
lemma maj (R:ℝ) {r s:ℝ} (h:1.189<R) (k:r ≤ 1.189) (t:R ≤ r+s):1/s ≤ 1/R+r/R^2+r^2/R^2/(R-1.189) := by
 have a:0<R-r:=by linarith
 have b:0<R:=by linarith
 have c:=sub_pos.2 h
 --> c : 0 < R - 1.189
 calc _ ≤ 1/(R-r):=one_div_le_one_div_of_le a (by linarith)
  _=1/R+r/R^2+r^2/R^2/(R-r):=by field_simp;/-> ⊢ R ^ 2 = (R - r) * (R + r) + r ^ 2 -/ ring
  _ ≤ _:=by gcongr
def bb (Z b:ℝ) (w:ℝ→ℝ) (k u r:ℝ):=if r ≤ b then k+(w r-Z/r)*u else 0
lemma pt (y:Space) {k u:ℝ} (hk:0 ≤ k) (hu:0 ≤ u):bb 5 (1189/1000) wB k u ‖y-C0‖+bb 1 (7/10) wH k u ‖y-C1‖+bb 1 (7/10) wH k u ‖y-C2‖+bb 1 (7/10) wH k u ‖y-C3‖ ≤ k+(4*vv ‖y-C0‖-U y+11.107)*u := by
 have t1:=d01.1.trans (tri y _ _);have t2:=d02.1.trans (tri y _ _);have t3:=d03.1.trans (tri y _ _)
 --> t1 : 1.889174 ≤ ‖y - C0‖ + ‖y - C1‖;  t2 : 2.876542 ≤ ‖y - C0‖ + ‖y - C2‖
 --> t3 : 4.322646 ≤ ‖y - C0‖ + ‖y - C3‖
 have t4:=d12.1.trans (tri y _ _);have t5:=d13.1.trans (tri y _ _);have t6:=d23.1.trans (tri y _ _)
 --> t4 : 2.115645 ≤ ‖y - C1‖ + ‖y - C2‖;  t5 : 4.126631 ≤ ‖y - C1‖ + ‖y - C3‖
 --> t6 : 2.060247 ≤ ‖y - C2‖ + ‖y - C3‖
 unfold U bb
 --> ⊢ ((((if ‖y - C0‖ ≤ 1189 / 1000 then k + (wB ‖y - C0‖ - 5 / ‖y - C0‖) * u else 0) + if ‖y - C1‖ ≤ 7 / 10 then k + (wH ‖y - C1‖ - 1 / ‖y - C1‖) * u else 0) + if ‖y - C2‖ ≤ 7 / 10 then k + (wH ‖y - C2‖ - 1 / ‖y - C2‖) * u else 0) + if ‖y - C3‖ ≤ 7 / 10 then k + (wH ‖y - C3‖ - 1 / ‖y - C3‖) * u else 0) ≤ k + (4 * vv ‖y - C0‖ - (5 * (1 / ‖y - C0‖) + 1 / ‖y - C1‖ + 1 / ‖y - C2‖ + 1 / ‖y - C3‖) + 11.107) * u
 rw [mul_one_div]
 --> ⊢ … ≤ k + (4 * vv ‖y - C0‖ - (5 / ‖y - C0‖ + 1 / ‖y - C1‖ + 1 / ‖y - C2‖ + 1 / ‖y - C3‖) + 11.107) * u
 generalize ‖y-C0‖=r,‖y-C1‖=a,‖y-C2‖=b,‖y-C3‖=c at *
 --> r a b c : ℝ;  t1 : 1.889174 ≤ r + a;  t2 : 2.876542 ≤ r + b;  t3 : 4.322646 ≤ r + c
 --> t4 : 2.115645 ≤ a + b;  t5 : 4.126631 ≤ a + c;  t6 : 2.060247 ≤ b + c
 --> ⊢ ((((if r ≤ 1189 / 1000 then k + (wB r - 5 / r) * u else 0) + if a ≤ 7 / 10 then k + (wH a - 1 / a) * u else 0) + if b ≤ 7 / 10 then k + (wH b - 1 / b) * u else 0) + if c ≤ 7 / 10 then k + (wH c - 1 / c) * u else 0) ≤ k + (4 * vv r - (5 / r + 1 / a + 1 / b + 1 / c) + 11.107) * u
 have v1:1.08-1.1664*r ≤ vv r:=le_max_left _ _
 have v2:-1.08 ≤ vv r:=le_max_right _ _
 by_cases h:r ≤ 1189/1000
 --> h : r ≤ 1189 / 1000
 · rw [if_pos h,if_neg (by linarith),if_neg (by linarith),if_neg (by linarith)]
   --> ⊢ k + (wB r - 5 / r) * u + 0 + 0 + 0 ≤ k + (4 * vv r - (5 / r + 1 / a + 1 / b + 1 / c) + 11.107) * u
   simp only [add_zero,add_le_add_iff_left]
   --> ⊢ (wB r - 5 / r) * u ≤ (4 * vv r - (5 / r + 1 / a + 1 / b + 1 / c) + 11.107) * u
   refine mul_le_mul_of_nonneg_right ?_ hu
   --> ⊢ wB r - 5 / r ≤ 4 * vv r - (5 / r + 1 / a + 1 / b + 1 / c) + 11.107
   have A:=@maj 1.889 r a (by norm_num) (by linarith) (by linarith)
   --> A : 1 / a ≤ 1 / 1.889 + r / 1.889 ^ 2 + r ^ 2 / 1.889 ^ 2 / (1.889 - 1.189)
   have B:=@maj 2.876 r b (by norm_num) (by linarith) (by linarith)
   --> B : 1 / b ≤ 1 / 2.876 + r / 2.876 ^ 2 + r ^ 2 / 2.876 ^ 2 / (2.876 - 1.189)
   have C:=@maj 4.322 r c (by norm_num) (by linarith) (by linarith)
   --> C : 1 / c ≤ 1 / 4.322 + r / 4.322 ^ 2 + r ^ 2 / 4.322 ^ 2 / (4.322 - 1.189)
   unfold wB EB;norm_num at A B C ⊢;linarith
 --> h : ¬r ≤ 1189 / 1000
 have o:5/r ≤ 4*vv r+7.3 := by
  rw [div_le_iff₀ (by linarith)]
  --> ⊢ 5 ≤ (4 * vv r + 7.3) * r
  have h:=not_le.1 h
  --> h : 1189 / 1000 < r
  rcases le_total r 1.85 with g|g
  --> g : r ≤ 1.85
  · nlinarith only [v1,h,g]
  --> g : 1.85 ≤ r
  · nlinarith only [v2,g]
 have q (s:ℝ):s ≤ 0.7 ∨ (s ≤ 1.03 ∧ 1/s ≤ 1/0.7) ∨ (s ≤ 1.36 ∧ 1/s ≤ 1/1.03) ∨ 1/s ≤ 1/1.36 := by
  have m (l:ℝ) (h:0<l):s ≤ l ∨ 1/s ≤ 1/l:=(le_total s l).imp_right (one_div_le_one_div_of_le h)
  have:=m 0.7 (by norm_num);have:=m 1.03 (by norm_num);have:=m 1.36 (by norm_num)
  --> this✝¹ : s ≤ 0.7 ∨ 1 / s ≤ 1 / 0.7;  this✝ : s ≤ 1.03 ∨ 1 / s ≤ 1 / 1.03
  --> this : s ≤ 1.36 ∨ 1 / s ≤ 1 / 1.36
  tauto
 rw [if_neg h]
 --> ⊢ (((0 + if a ≤ 7 / 10 then k + (wH a - 1 / a) * u else 0) + if b ≤ 7 / 10 then k + (wH b - 1 / b) * u else 0) + if c ≤ 7 / 10 then k + (wH c - 1 / c) * u else 0) ≤ k + (4 * vv r - (5 / r + 1 / a + 1 / b + 1 / c) + 11.107) * u
 unfold wH EH
 --> ⊢ (((0 + if a ≤ 7 / 10 then k + (0 + 551 / 250 - 1 / a) * u else 0) + if b ≤ 7 / 10 then k + (0 + 551 / 250 - 1 / b) * u else 0) + if c ≤ 7 / 10 then k + (0 + 551 / 250 - 1 / c) * u else 0) ≤ …
 split_ifs <;> first | (exfalso;linarith) | skip
 --> h✝² : a ≤ 7 / 10;  h✝¹ : ¬b ≤ 7 / 10;  h✝ : ¬c ≤ 7 / 10
 --> ⊢ 0 + (k + (0 + 551 / 250 - 1 / a) * u) + 0 + 0 ≤ k + (4 * vv r - (5 / r + 1 / a + 1 / b + 1 / c) + 11.107) * u
 all_goals
  simp only [add_zero,zero_add,add_le_add_iff_left]
  first | refine mul_le_mul_of_nonneg_right ?_ hu | refine add_nonneg hk (mul_nonneg ?_ hu)
  rcases q a with A|⟨A,A2⟩|⟨A,A2⟩|A <;> rcases q b with B|⟨B,B2⟩|⟨B,B2⟩|B <;> rcases q c with C|⟨C,C4⟩|⟨C,C4⟩|C <;> linarith
lemma hV {g:X→ℝ} {e:Fin 5→Fin 5→ℝ} {n:Fin 5→Space→ℝ} (E:∀i j,j≠i→Has (fun x=>g x*(1/‖x i-x j‖)) (e i j)) (N:∀i C,Has (fun x=>g x*(1/‖x i-C‖)) (n i C)):Has (fun x=>g x*coulomb nuclei x) (∑i,((∑j∈Finset.Iio i,e i j)-(5*n i C0+n i C1+n i C2+n i C3))) := by
 refine (hsum fun i _=>(hsum fun j h=>E i j (Finset.mem_Iio.1 h).ne).sub (((((N i C0).mul 5).add (N i C1)).add (N i C2)).add (N i C3))).cg (fun x=>?_) rfl
 --> x : X
 --> ⊢ ∑ i, (∑ i_1 < i, g x * (1 / ‖x i - x i_1‖) - (5 * (g x * (1 / ‖x i - C0‖)) + g x * (1 / ‖x i - C1‖) + g x * (1 / ‖x i - C2‖) + g x * (1 / ‖x i - C3‖))) = g x * coulomb nuclei x
 simp only [ceq,U,Finset.mul_sum,mul_sub,mul_add,mul_left_comm (g x) 5]
lemma dom {v f:X→ℝ} (h:Integrable fun x=>G (fun _=>1) 0 x*v x) (c:Continuous f) (s:HasCompactSupport f):Integrable fun x=>v x*f x^2 := by
 have p (x):=(Gp (fun _=>one_pos) 0 x).ne'
 --> p : ∀ (x : X), G (fun x => 1) 0 x ≠ 0
 have a:Continuous fun x=>f x^2/G (fun _=>1) 0 x:=(c.pow 2).div (Gs _ _).continuous p
 --> a : Continuous fun x => f x ^ 2 / G (fun x => 1) 0 x
 obtain ⟨B,b⟩:=a.bounded_above_of_compact_support (s.mono fun x h e=>h (by simp [e]))
 --> B : ℝ;  b : ∀ (x : X), ‖f x ^ 2 / G (fun x => 1) 0 x‖ ≤ B
 exact (h.mul_bdd a.aestronglyMeasurable (.of_forall b)).congr (.of_forall fun x=>by have:=p x;dsimp only;/-> x : X;  this : G (fun x => 1) 0 x ≠ 0  ⊢ G (fun x => 1) 0 x * v x * (f x ^ 2 / G (fun x => 1) 0 x) = v x * f x ^ 2 -/ field_simp)
lemma hh {f:X→ℝ} (h:Integrable f):Has f (∫x,f x):=⟨h,rfl⟩
abbrev Mo:=molecule 5 3 nuclei
section
variable {f:X→ℝ} (c:ContDiff ℝ (⊤:ℕ∞) f) (s:HasCompactSupport f)
include c s
lemma iK (i):Integrable (Ki f i):=(Kc c i).integrable_of_hasCompactSupport ((s.fderiv ℝ).mono fun x h e=>h (by simp [Ki,e]))
lemma iW {w:X→ℝ} (h:Continuous w):Integrable fun x=>w x*f x^2:=(h.mul (c.continuous.pow 2)).integrable_of_hasCompactSupport (s.mono fun x h e=>h (by simp [e]))
lemma iS:Integrable fun x=>f x^2:=by simpa using iW c s (continuous_const (y:=1))
lemma en:Has (fun x=>K f x+(coulomb nuclei x+nuclearRepulsion nuclei)*f x^2) ((∫x,K f x)+(∫x,coulomb nuclei x*f x^2)+nuclearRepulsion nuclei*∫x,f x^2) :=
 (((hh (f:=K f) (integrable_finset_sum _ fun i _=>iK c s i)).add (hh (dom (hV (Ge (fun _=>one_pos) 0) (Gn (fun _=>one_pos) 0)).1 c.continuous s))).add ((hh (iS c s)).mul _)).cg (fun x=>by ring) rfl
end
lemma ane (i j:Fin 5):∀ᵐx:X,i≠j→x i≠x j := by
 by_cases h:i=j
 · simp [h]
 have:=Measure.addHaar_submodule (volume:Measure X) (LinearMap.eqLocus (LinearMap.proj i:X→ₗ[ℝ]Space) (LinearMap.proj j)) (fun e=>by
  have:=Submodule.eq_top_iff'.1 e (ev i 0)
  simp [ev,Ne.symm h] at this)
 filter_upwards [measure_eq_zero_iff_ae_notMem.1 this] with x a _ using a
lemma low {f} (h:Mo.IsState f):-48.7932 ≤ Mo.energy f := by
 obtain ⟨c,s,-,n⟩:=h
 --> c : ContDiff ℝ (↑⊤) f;  s : HasCompactSupport f;  n : ∫ (x : Fin 5 → Space), f x ^ 2 = 1
 have B {Z b w} (R:Ric Z b w) (C:Space) (i):∃v,0 ≤ v ∧ Has (fun x=>bb Z b w (Ki f i x) (f x^2) ‖x i-C‖) v := by
  refine ⟨_,ball R c i C,?_,rfl⟩
  --> ⊢ Integrable (fun x => bb Z b w (Ki f i x) (f x ^ 2) ‖x i - C‖) volume
  have:=R.1
  --> this : Continuous w
  refine ((((iK c s i).add (iW c s (w:=fun x=>w ‖x i-C‖) (by fun_prop))).sub ((dom (Gn (fun _=>one_pos) 0 i C).1 c.continuous s).const_mul Z)).indicator (s:={x:X|‖x i-C‖ ≤ b}) (measurableSet_le (by fun_prop) (by fun_prop))).congr (.of_forall fun x=>?_)
  --> x : X
  --> ⊢ {x | ‖x i - C‖ ≤ b}.indicator ((Ki f i + fun x => w ‖x i - C‖ * f x ^ 2) - fun x => Z * (1 / ‖x i - C‖ * f x ^ 2)) x = … x
  simp only [bb,indicator,mem_setOf_eq,Pi.add_apply,Pi.sub_apply];/-> ⊢ (if ‖x i - C‖ ≤ b then Ki f i x + w ‖x i - C‖ * f x ^ 2 - Z * (1 / ‖x i - C‖ * f x ^ 2) else 0) = if ‖x i - C‖ ≤ b then Ki f i x + (w ‖x i - C‖ - Z / ‖x i - C‖) * f x ^ 2 else 0 -/ split_ifs <;> ring
 choose a a0 A using B ricB
 --> a : Space → Fin 5 → ℝ;  a0 : ∀ (C : Space) (i : Fin 5), 0 ≤ a C i
 --> A : ∀ (C : Space) (i : Fin 5), Has (fun x => bb 5 (1189 / 1000) wB (Ki f i x) (f x ^ 2) ‖x i - C‖) (a C i)
 choose b b0 H using B ricH
 --> b : Space → Fin 5 → ℝ;  b0 : ∀ (C : Space) (i : Fin 5), 0 ≤ b C i
 --> H : ∀ (C : Space) (i : Fin 5), Has (fun x => bb 1 (7 / 10) wH (Ki f i x) (f x ^ 2) ‖x i - C‖) (b C i)
 have L:=hsum (s:=.univ) fun i _=>(((A C0 i).add (H C1 i)).add (H C2 i)).add (H C3 i)
 --> L : Has (fun x => ∑ i, (bb 5 (1189 / 1000) wB (Ki f i x) (f x ^ 2) ‖x i - C0‖ + bb 1 (7 / 10) wH (Ki f i x) (f x ^ 2) ‖x i - C1‖ + bb 1 (7 / 10) wH (Ki f i x) (f x ^ 2) ‖x i - C2‖ + bb 1 (7 / 10) wH (Ki f i x) (f x ^ 2) ‖x i - C3‖)) (∑ i, (a C0 i + b C1 i + b C2 i + b C3 i))
 have R:=(hh (en c s).1).add ((hh (iS c s)).mul (55.535-nuclearRepulsion nuclei))
 --> R : Has (fun x => K f x + (coulomb nuclei x + nuclearRepulsion nuclei) * f x ^ 2 + (55.535 - nuclearRepulsion nuclei) * f x ^ 2) ((∫ (x : X), K f x + (coulomb nuclei x + nuclearRepulsion nuclei) * f x ^ 2) + (55.535 - nuclearRepulsion nuclei) * ∫ (x : X), f x ^ 2)
 have I:=integral_mono_ae L.1 R.1 (by
  --> ⊢ (fun x => ∑ i, (bb 5 (1189 / 1000) wB (Ki f i x) (f x ^ 2) ‖x i - C0‖ + bb 1 (7 / 10) wH (Ki f i x) (f x ^ 2) ‖x i - C1‖ + bb 1 (7 / 10) wH (Ki f i x) (f x ^ 2) ‖x i - C2‖ + bb 1 (7 / 10) wH (Ki f i x) (f x ^ 2) ‖x i - C3‖)) ≤ᵐ[volume] fun x => K f x + (coulomb nuclei x + nuclearRepulsion nuclei) * f x ^ 2 + (55.535 - nuclearRepulsion nuclei) * f x ^ 2
  filter_upwards [ae_all_iff.2 fun i=>ae_all_iff.2 (ane i)] with x hx
  --> x : X;  hx : ∀ (i i_1 : Fin 5), i ≠ i_1 → x i ≠ x i_1
  --> ⊢ ∑ i, (bb 5 (1189 / 1000) wB (Ki f i x) (f x ^ 2) ‖x i - C0‖ + bb 1 (7 / 10) wH (Ki f i x) (f x ^ 2) ‖x i - C1‖ + bb 1 (7 / 10) wH (Ki f i x) (f x ^ 2) ‖x i - C2‖ + bb 1 (7 / 10) wH (Ki f i x) (f x ^ 2) ‖x i - C3‖) ≤ K f x + (coulomb nuclei x + nuclearRepulsion nuclei) * f x ^ 2 + (55.535 - nuclearRepulsion nuclei) * f x ^ 2
  refine (Finset.sum_le_sum fun i _=>pt (x i) (k:=Ki f i x) (by unfold Ki;positivity) (sq_nonneg (f x))).trans ?_
  --> ⊢ ∑ i, (Ki f i x + (4 * vv ‖x i - C0‖ - U (x i) + 11.107) * f x ^ 2) ≤ …
  have P:=mul_le_mul_of_nonneg_right (Finset.sum_le_sum (s:=.univ) fun i _=>Finset.sum_le_sum (s:=Finset.Iio i) fun j h=>pair _ _ (hx i j (Finset.mem_Iio.1 h).ne')) (sq_nonneg (f x))
  --> P : (∑ i, ∑ i_1 < i, (vv ‖x i - C0‖ + vv ‖x i_1 - C0‖)) * f x ^ 2 ≤ (∑ i, ∑ i_1 < i, 1 / ‖x i - x i_1‖) * f x ^ 2
  have e (v:Fin 5→ℝ):∑i,∑j∈Finset.Iio i,(v i+v j)=4*∑i,v i := by
   simp only [←Finset.filter_gt_eq_Iio,Finset.sum_filter,Fin.sum_univ_five];simp;/-> ⊢ v 1 + v 0 + (v 2 + v 0 + (v 2 + v 1)) + (v 3 + v 0 + (v 3 + v 1) + (v 3 + v 2)) + (v 4 + v 0 + (v 4 + v 1) + (v 4 + v 2) + (v 4 + v 3)) = 4 * (v 0 + v 1 + v 2 + v 3 + v 4) -/ ring
  rw [e fun i=>vv ‖x i-C0‖] at P
  --> P : (4 * ∑ i, vv ‖x i - C0‖) * f x ^ 2 ≤ (∑ i, ∑ i_1 < i, 1 / ‖x i - x i_1‖) * f x ^ 2
  rw [ceq,show K f x=∑i,Ki f i x from rfl]
  --> ⊢ … ≤ ∑ i, Ki f i x + (∑ i, (∑ j < i, 1 / ‖x i - x j‖ - U (x i)) + nuclearRepulsion nuclei) * f x ^ 2 + …
  simp only [Fin.sum_univ_five] at P ⊢;/-> P : 4 * (vv ‖x 0 - C0‖ + vv ‖x 1 - C0‖ + vv ‖x 2 - C0‖ + vv ‖x 3 - C0‖ + vv ‖x 4 - C0‖) * f x ^ 2 ≤ (∑ i < 0, 1 / ‖x 0 - x i‖ + ∑ i < 1, 1 / ‖x 1 - x i‖ + ∑ i < 2, 1 / ‖x 2 - x i‖ + ∑ i < 3, 1 / ‖x 3 - x i‖ + ∑ i < 4, 1 / ‖x 4 - x i‖) * f x ^ 2  ⊢ (long) -/ linarith only [P])
 --> I : ∫ (x : X), ∑ i, (bb 5 (1189 / 1000) wB (Ki f i x) (f x ^ 2) ‖x i - C0‖ + bb 1 (7 / 10) wH (Ki f i x) (f x ^ 2) ‖x i - C1‖ + bb 1 (7 / 10) wH (Ki f i x) (f x ^ 2) ‖x i - C2‖ + bb 1 (7 / 10) wH (Ki f i x) (f x ^ 2) ‖x i - C3‖) ≤ ∫ (x : X), K f x + (coulomb nuclei x + nuclearRepulsion nuclei) * f x ^ 2 + (55.535 - nuclearRepulsion nuclei) * f x ^ 2
 rw [L.2,R.2,n] at I
 --> I : ∑ i, (a C0 i + b C1 i + b C2 i + b C3 i) ≤ (∫ (x : X), …) + (55.535 - nuclearRepulsion nuclei) * 1
 have:0 ≤ Mo.energy f+(55.535-nuclearRepulsion nuclei)*1:=le_trans (Finset.sum_nonneg fun i _=>by linarith [a0 C0 i,b0 C1 i,b0 C2 i,b0 C3 i]) I
 linarith [nr.1]
lemma nor {f:X→ℝ} (c:ContDiff ℝ (⊤:ℕ∞) f) (s:HasCompactSupport f) (p:Pauli 3 f) (n:0<∫x,f x^2):∃g,Mo.IsState g ∧ Mo.energy g=((∫x,K f x)+∫x,coulomb nuclei x*f x^2)/(∫x,f x^2)+nuclearRepulsion nuclei := by
 obtain ⟨a,h⟩:∃a:ℝ,a^2=(∫x,f x^2)⁻¹:=⟨_,sq_sqrt (by positivity)⟩
 refine ⟨fun x=>a*f x,⟨by fun_prop,s.mul_left,fun i j u v x=>by simp [p i j u v x],by simp [mul_pow,integral_const_mul,h,n.ne']⟩,(((en c s).mul (a^2)).cg (fun x=>?_) (by rw [h];field_simp)).2⟩
 --> x : Fin 5 → Space
 --> ⊢ a ^ 2 * (K f x + (coulomb nuclei x + nuclearRepulsion nuclei) * f x ^ 2) = kinetic Mo.mass (fun x => a * f x) x + Mo.potential x * (fun x => a * f x) x ^ 2
 simp only [K,kinetic,Mo,molecule,fderiv_const_mul (c.differentiable (by simp) x),ContinuousLinearMap.smul_apply,smul_eq_mul,mul_pow,mul_div_assoc,←Finset.mul_sum];/-> ⊢ a ^ 2 * (∑ x_1, ∑ x_2, (fderiv ℝ f x) (Pi.single x_1 (EuclideanSpace.single x_2 1)) ^ 2 / (2 * 1) + …) = a ^ 2 * ∑ i, ∑ i_1, (fderiv ℝ f x) (Pi.single i (EuclideanSpace.single i_1 1)) ^ 2 / (2 * 1) + (coulomb nuclei x + nuclearRepulsion nuclei) * (a ^ 2 * f x ^ 2) -/ ring
lemma cut {f:X→ℝ} {S T V E:ℝ} (c:ContDiff ℝ (⊤:ℕ∞) f) (p:Pauli 3 f) (hS:Has (fun x=>f x^2) S) (hT:Has (K f) T) (hv:Has (fun x=>coulomb nuclei x*f x^2) V) (n:0<S) (l:(T+V)/S<E):∃g,Mo.IsState g ∧ Mo.energy g<E+nuclearRepulsion nuclei := by
 obtain ⟨b,bc,bs,b0,bp⟩:∃b:X→ℝ,ContDiff ℝ (⊤:ℕ∞) b ∧ HasCompactSupport b ∧ b 0=1 ∧ ∀(e:Equiv.Perm (Fin 5)) x,b (x∘e)=b x := by
  let u:ContDiffBump (0:Space):=⟨1,2,one_pos,one_lt_two⟩
  have:ContDiff ℝ (⊤:ℕ∞) u:=u.contDiff
  refine ⟨fun x=>∏i,u (x i),by fun_prop,.intro (isCompact_univ_pi fun _=>u.hasCompactSupport) fun x h=>?_,Finset.prod_eq_one fun _ _=>u.one_of_mem_closedBall (by simp [u]),fun e x=>Equiv.prod_comp e fun i=>u (x i)⟩
  --> x : X;  h : x ∉ univ.pi fun x => tsupport ↑u  ⊢ ∏ i, ↑u (x i) = 0
  obtain ⟨i,h⟩:=not_forall.1 (mt mem_univ_pi.2 h)
  --> i : Fin 5;  h : x i ∉ tsupport ↑u
  exact Finset.prod_eq_zero (Finset.mem_univ i) (image_eq_zero_of_notMem_tsupport h)
 have b1:=bc.continuous;have b2:=bc.continuous_fderiv (by simp)
 --> b1 : Continuous b;  b2 : Continuous (fderiv ℝ b)
 obtain ⟨A,hA⟩:=b1.bounded_above_of_compact_support bs
 --> A : ℝ;  hA : ∀ (x : X), ‖b x‖ ≤ A
 have a2 (x):b x^2 ≤ A^2:=by simpa using pow_le_pow_left₀ (norm_nonneg _) (hA x) 2
 have kc {g:X→ℝ} (h:ContDiff ℝ (⊤:ℕ∞) g):Continuous (K g):=continuous_finset_sum _ fun i _=>Kc h i
 have k0 (g x):0 ≤ K g x:=by unfold K kinetic;/-> ⊢ 0 ≤ ∑ i, ∑ k, (fderiv ℝ g x) (Pi.single i (EuclideanSpace.single k 1)) ^ 2 / (2 * (fun x => 1) i) -/ positivity
 obtain ⟨B,hB⟩:=(kc bc).bounded_above_of_compact_support ((bs.fderiv ℝ).mono fun x h e=>h (by simp [K,kinetic,e]))
 --> B : ℝ;  hB : ∀ (x : Fin 5 → Space), ‖K b x‖ ≤ B
 let F (e:ℝ) (x:X):=b (e•x)*f x
 have Fc (e):ContDiff ℝ (⊤:ℕ∞) (F e):=by unfold F;/-> ⊢ ContDiff ℝ ↑⊤ fun x => b (e • x) * f x -/ fun_prop
 have L {g:X→ℝ} {v} (h:Has g v):Tendsto (fun e:ℝ=>∫x,b (e•x)^2*g x) (𝓝 0) (𝓝 v) := by
  refine (continuous_of_dominated (bound:=fun x=>A^2*‖g x‖) (fun e=>(Continuous.aestronglyMeasurable (by fun_prop)).fun_mul h.1.1) (fun e=>.of_forall fun x=>?_) (h.1.norm.const_mul _) (.of_forall fun x=>by fun_prop)).tendsto' _ _ (by simp [b0,h.2])
  --> e : ℝ;  x : X  ⊢ ‖b (e • x) ^ 2 * g x‖ ≤ A ^ 2 * ‖g x‖
  rw [norm_mul,norm_pow];gcongr;/-> ⊢ ‖b (e • x)‖ ≤ A -/ exact hA _
 have D (e x v):fderiv ℝ (F e) x v=b (e•x)*fderiv ℝ f x v+f x*(e*fderiv ℝ b (e•x) v) := by
  have:HasFDerivAt (F e) _ x:=((bc.differentiable (by simp) _).hasFDerivAt.comp x ((hasFDerivAt_id (𝕜:=ℝ) x).const_smul e)).mul (c.differentiable (by simp) x).hasFDerivAt
  --> this : HasFDerivAt (F e) ((b ∘ (e • id)) x • fderiv ℝ f x + f x • fderiv ℝ b ((e • id) x) ∘SL (e • ContinuousLinearMap.id ℝ X)) x
  rw [this.fderiv];/-> ⊢ ((b ∘ (e • id)) x • fderiv ℝ f x + f x • fderiv ℝ b ((e • id) x) ∘SL (e • ContinuousLinearMap.id ℝ X)) v = … -/ simp
 have LT:Tendsto (fun e=>∫x,K (F e) x) (𝓝 0) (𝓝 T) := by
  rw [←hT.2]
  --> ⊢ Tendsto (fun e => ∫ (x : Fin 5 → Space), K (F e) x) (𝓝 0) (𝓝 (∫ (x : Fin 5 → Space), K f x))
  refine tendsto_integral_filter_of_dominated_convergence (fun x=>2*A^2*K f x+2*1*B*f x^2) (.of_forall fun e=>(kc (Fc e)).aestronglyMeasurable) ?_ ((hT.mul _).add (hS.mul _)).1 (.of_forall fun x=>?_)
  --> ⊢ ∀ᶠ (n : ℝ) in 𝓝 0, ∀ᵐ (a : Fin 5 → Space), ‖K (F n) a‖ ≤ 2 * A ^ 2 * K f a + 2 * 1 * B * f a ^ 2
  · filter_upwards [Icc_mem_nhds neg_one_lt_zero (one_pos (α:=ℝ))] with e he
    --> e : ℝ;  he : e ∈ Icc (-1) 1
    --> ⊢ ∀ᵐ (a : Fin 5 → Space), ‖K (F e) a‖ ≤ 2 * A ^ 2 * K f a + 2 * 1 * B * f a ^ 2
    refine .of_forall fun x=>?_
    --> x : Fin 5 → Space  ⊢ ‖K (F e) x‖ ≤ 2 * A ^ 2 * K f x + 2 * 1 * B * f x ^ 2
    rw [norm_of_nonneg (k0 _ _)]
    --> ⊢ K (F e) x ≤ 2 * A ^ 2 * K f x + 2 * 1 * B * f x ^ 2
    trans 2*b (e•x)^2*K f x+2*e^2*K b (e•x)*f x^2
    --> ⊢ K (F e) x ≤ 2 * b (e • x) ^ 2 * K f x + 2 * e ^ 2 * K b (e • x) * f x ^ 2
    · simp only [K,kinetic,D,Finset.mul_sum,Finset.sum_mul,←Finset.sum_add_distrib]
      --> ⊢ ∑ x_1, ∑ x_2, (b (e • x) * (fderiv ℝ f x) (Pi.single x_1 (EuclideanSpace.single x_2 1)) + f x * (e * (fderiv ℝ b (e • x)) (Pi.single x_1 (EuclideanSpace.single x_2 1)))) ^ 2 / (2 * 1) ≤ ∑ x_1, ∑ x_2, (2 * b (e • x) ^ 2 * ((fderiv ℝ f x) (Pi.single x_1 (EuclideanSpace.single x_2 1)) ^ 2 / (2 * 1)) + 2 * e ^ 2 * ((fderiv ℝ b (e • x)) (Pi.single x_1 (EuclideanSpace.single x_2 1)) ^ 2 / (2 * 1)) * f x ^ 2)
      refine Finset.sum_le_sum fun i _=>Finset.sum_le_sum fun k _=>?_
      --> i : Fin 5;  x✝¹ : i ∈ Finset.univ;  k : Fin 3;  x✝ : k ∈ Finset.univ
      --> ⊢ (b (e • x) * (fderiv ℝ f x) (Pi.single i (EuclideanSpace.single k 1)) + f x * (e * (fderiv ℝ b (e • x)) (Pi.single i (EuclideanSpace.single k 1)))) ^ 2 / (2 * 1) ≤ 2 * b (e • x) ^ 2 * ((fderiv ℝ f x) (Pi.single i (EuclideanSpace.single k 1)) ^ 2 / (2 * 1)) + 2 * e ^ 2 * ((fderiv ℝ b (e • x)) (Pi.single i (EuclideanSpace.single k 1)) ^ 2 / (2 * 1)) * f x ^ 2
      have:=sq_nonneg (b (e•x)*fderiv ℝ f x (ev i k)-f x*(e*fderiv ℝ b (e•x) (ev i k)))
      --> this : 0 ≤ (b (e • x) * (fderiv ℝ f x) (ev i k) - f x * (e * (fderiv ℝ b (e • x)) (ev i k))) ^ 2
      unfold ev at this;/-> this : 0 ≤ (b (e • x) * (fderiv ℝ f x) (Pi.single i (EuclideanSpace.single k 1)) - f x * (e * (fderiv ℝ b (e • x)) (Pi.single i (EuclideanSpace.single k 1)))) ^ 2 -/ linarith
    --> ⊢ 2 * b (e • x) ^ 2 * K f x + 2 * e ^ 2 * K b (e • x) * f x ^ 2 ≤ 2 * A ^ 2 * K f x + 2 * 1 * B * f x ^ 2
    · have:=k0 f x;have:=k0 b (e•x)
      --> this✝ : 0 ≤ K f x;  this : 0 ≤ K b (e • x)
      gcongr 2*?_*_+2*?_*?_*_
      --> ⊢ b (e • x) ^ 2 ≤ A ^ 2
      exacts [a2 _,by nlinarith [he.1,he.2],(le_abs_self _).trans (hB _)]
  --> x : Fin 5 → Space  ⊢ Tendsto (fun n => K (F n) x) (𝓝 0) (𝓝 (K f x))
  · simp only [K,kinetic,D]
    --> ⊢ Tendsto (fun n => ∑ x_1, ∑ x_2, (b (n • x) * (fderiv ℝ f x) (Pi.single x_1 (EuclideanSpace.single x_2 1)) + f x * (n * (fderiv ℝ b (n • x)) (Pi.single x_1 (EuclideanSpace.single x_2 1)))) ^ 2 / (2 * 1)) (𝓝 0) (𝓝 (∑ x_1, ∑ x_2, (fderiv ℝ f x) (Pi.single x_1 (EuclideanSpace.single x_2 1)) ^ 2 / (2 * 1)))
    exact Continuous.tendsto' (by fun_prop) _ _ (by simp [b0])
 have LS:=L hS;have LV:=L hv
 --> LS : Tendsto (fun e => ∫ (x : X), b (e • x) ^ 2 * f x ^ 2) (𝓝 0) (𝓝 S)
 --> LV : Tendsto (fun e => ∫ (x : X), b (e • x) ^ 2 * (coulomb nuclei x * f x ^ 2)) (𝓝 0) (𝓝 V)
 simp only [mul_left_comm _ (coulomb _ _),←mul_pow] at LS LV
 --> LS : Tendsto (fun e => ∫ (x : X), (b (e • x) * f x) ^ 2) (𝓝 0) (𝓝 S)
 --> LV : Tendsto (fun e => ∫ (x : X), coulomb nuclei x * (b (e • x) * f x) ^ 2) (𝓝 0) (𝓝 V)
 obtain ⟨e,⟨u,v⟩,e0⟩:=((((LS.eventually_const_lt n).and (((LT.add LV).div LS n.ne').eventually_lt_const l)).filter_mono (nhdsWithin_le_nhds (s:={0}ᶜ))).and self_mem_nhdsWithin).exists
 --> e : ℝ;  e0 : e ∉ {0};  u : 0 < ∫ (x : X), (b (e • x) * f x) ^ 2
 --> v : ((fun x => (∫ (x_1 : Fin 5 → Space), K (F x) x_1) + ∫ (x_1 : X), coulomb nuclei x_1 * (b (x • x_1) * f x_1) ^ 2) / fun e => ∫ (x : X), (b (e • x) * f x) ^ 2) e < E
 obtain ⟨g,g1,g2⟩:=nor (Fc e) (bs.comp_smul e0).mul_right (fun i j a d x=>by
  --> i j : Fin 5;  a : i ≠ j;  d : ↑i < 3 ↔ ↑j < 3;  x : Fin 5 → Space
  --> ⊢ F e (x ∘ ⇑(Equiv.swap i j)) = -F e x
  change b ((e•x)∘Equiv.swap i j)*_=_
  --> ⊢ b ((e • x) ∘ ⇑(Equiv.swap i j)) * f (x ∘ ⇑(Equiv.swap i j)) = -F e x
  rw [bp,p i j a d,mul_neg]) u
 --> g : (Fin 5 → Space) → ℝ;  g1 : Mo.IsState g
 --> g2 : Mo.energy g = (((∫ (x : Fin 5 → Space), K (F e) x) + ∫ (x : Fin 5 → Space), coulomb nuclei x * F e x ^ 2) / ∫ (x : X), F e x ^ 2) + nuclearRepulsion nuclei
 exact ⟨g,g1,by rw [g2,add_lt_add_iff_right];/-> ⊢ ((∫ (x : Fin 5 → Space), K (F e) x) + ∫ (x : Fin 5 → Space), coulomb nuclei x * F e x ^ 2) / ∫ (x : X), F e x ^ 2 < E -/ exact v⟩
section
open Numerics
def tm (a:ℕ) (x:X):=c a*G (fun i=>w a i) (fun i=>WithLp.toLp 2 fun k=>z a i k) x
def ps (x:X):=∑a∈Finset.range M,tm a x
lemma upp (h:Facts):∃g,Mo.IsState g ∧ Mo.energy g< -30.7648+nuclearRepulsion nuclei := by
 obtain ⟨hw,hj,n,l,-⟩:=h
 --> hw : ∀ a < M, ∀ i < 5, 0 < w a i
 --> hj : ∀ i < 5, ∀ j < 5, i = j ∨ i < 3 ∧ 3 ≤ j ∨ j < 3 ∧ 3 ≤ i ∨ ∀ a < M, J i j a < M ∧ J i j (J i j a) = a ∧ c (J i j a) = -c a ∧ ∀ l < 5, w (J i j a) (sw i j l) = w a l ∧ ∀ k < 3, z (J i j a) (sw i j l) k = z a l k
 --> n : 0 < SS;  l : (TT + VV) / SS < -30.7648
 have sm:ContDiff ℝ (⊤:ℕ∞) ps:=by unfold ps tm;/-> ⊢ ContDiff ℝ ↑⊤ fun x => ∑ a ∈ Finset.range M, c a * G (fun i => w a ↑i) (fun i => WithLp.toLp 2 fun k => z a ↑i ↑k) x -/ fun_prop
 have w0 {a} (h:a∈Finset.range M) (i:Fin 5):=hw a (Finset.mem_range.1 h) i i.2
 --> w0 : ∀ {a : ℕ}, a ∈ Finset.range M → ∀ (i : Fin 5), 0 < w a ↑i
 have W0 {a b} (h:a∈Finset.range M) (k:b∈Finset.range M) (i:Fin 5):0<W a b i:=add_pos (w0 h i) (w0 k i)
 let P (a b):X:=fun i=>WithLp.toLp 2 fun k=>Z a b i k
 have pr {a b} (h:a∈Finset.range M) (k:b∈Finset.range M) (x):tm a x*tm b x=S a b*G (fun i=>W a b i) (P a b) x := by
  unfold tm S
  --> ⊢ c a * G (fun i => w a ↑i) (fun i => WithLp.toLp 2 fun k => z a ↑i ↑k) x * (c b * G (fun i => w b ↑i) (fun i => WithLp.toLp 2 fun k => z b ↑i ↑k) x) = (c a * c b * ∏ i ∈ Finset.range 5, ∏ k ∈ Finset.range 3, √(w a i * w b i / (w a i + w b i) / π) * rexp (-(w a i * w b i / (w a i + w b i)) * (z b i k - z a i k) ^ 2)) * G (fun i => W a b ↑i) (P a b) x
  rw [mul_mul_mul_comm,mul_assoc (c a*c b)]
  --> ⊢ c a * c b * (… * …) = c a * c b * ((∏ i ∈ Finset.range 5, …) * G (fun i => W a b ↑i) (P a b) x)
  congr 1
  --> ⊢ … * … = … * G (fun i => W a b ↑i) (P a b) x
  simp only [G,n3,Finset.prod_range,←Finset.prod_mul_distrib]
  --> ⊢ ∏ x_1, ∏ x_2, n1 (w a ↑x_1) (z a ↑x_1 ↑x_2) ((x x_1).ofLp x_2) * n1 (w b ↑x_1) (z b ↑x_1 ↑x_2) ((x x_1).ofLp x_2) = ∏ x_1, ∏ x_2, √(w a ↑x_1 * w b ↑x_1 / (w a ↑x_1 + w b ↑x_1) / π) * rexp (-(w a ↑x_1 * w b ↑x_1 / (w a ↑x_1 + w b ↑x_1)) * (z b ↑x_1 ↑x_2 - z a ↑x_1 ↑x_2) ^ 2) * n1 (W a b ↑x_1) ((P a b x_1).ofLp x_2) ((x x_1).ofLp x_2)
  exact Finset.prod_congr rfl fun i _=>Finset.prod_congr rfl fun j _=>nm (w0 h i) (w0 k i) _ _ _
 refine cut (T:=TT) (V:=VV) sm ?_ ?_ ?_ ?_ n l
 --> ⊢ Pauli 3 ps
 · intro i j u v x
   --> i j : Fin 5;  u : i ≠ j;  v : ↑i < 3 ↔ ↑j < 3;  x : Fin 5 → Space
   --> ⊢ ps (x ∘ ⇑(Equiv.swap i j)) = -ps x
   have H:=(((hj i i.2 j j.2).resolve_left (by omega)).resolve_left (by omega)).resolve_left (by omega)
   --> H : ∀ a < M, J (↑i) (↑j) a < M ∧ J (↑i) (↑j) (J (↑i) (↑j) a) = a ∧ c (J (↑i) (↑j) a) = -c a ∧ ∀ l < 5, w (J (↑i) (↑j) a) (sw (↑i) (↑j) l) = w a l ∧ ∀ k < 3, z (J (↑i) (↑j) a) (sw (↑i) (↑j) l) k = z a l k
   have m (a) (h:a∈Finset.range M):=H a (Finset.mem_range.1 h)
   --> m : ∀ a ∈ Finset.range M, J (↑i) (↑j) a < M ∧ J (↑i) (↑j) (J (↑i) (↑j) a) = a ∧ c (J (↑i) (↑j) a) = -c a ∧ ∀ l < 5, w (J (↑i) (↑j) a) (sw (↑i) (↑j) l) = w a l ∧ ∀ k < 3, z (J (↑i) (↑j) a) (sw (↑i) (↑j) l) k = z a l k
   unfold ps
   --> ⊢ ∑ a ∈ Finset.range M, tm a (x ∘ ⇑(Equiv.swap i j)) = -∑ a ∈ Finset.range M, tm a x
   rw [←Finset.sum_neg_distrib]
   --> ⊢ ∑ a ∈ Finset.range M, tm a (x ∘ ⇑(Equiv.swap i j)) = ∑ x_1 ∈ Finset.range M, -tm x_1 x
   refine Finset.sum_nbij' (J i j) (J i j) (fun a h=>Finset.mem_range.2 (m a h).1) (fun a h=>Finset.mem_range.2 (m a h).1) (fun a h=>(m a h).2.1) (fun a h=>(m a h).2.1) fun a h=>?_
   --> a : ℕ;  h : a ∈ Finset.range M  ⊢ tm a (x ∘ ⇑(Equiv.swap i j)) = -tm (J (↑i) (↑j) a) x
   obtain ⟨-,-,e,q⟩:=m a h
   --> e : c (J (↑i) (↑j) a) = -c a
   --> q : ∀ l < 5, w (J (↑i) (↑j) a) (sw (↑i) (↑j) l) = w a l ∧ ∀ k < 3, z (J (↑i) (↑j) a) (sw (↑i) (↑j) l) k = z a l k
   simp only [tm,e,neg_mul,neg_neg,G]
   --> ⊢ c a * ∏ x_1, n3 (w a ↑x_1) (WithLp.toLp 2 fun k => z a ↑x_1 ↑k) ((x ∘ ⇑(Equiv.swap i j)) x_1) = c a * ∏ x_1, n3 (w (J (↑i) (↑j) a) ↑x_1) (WithLp.toLp 2 fun k => z (J (↑i) (↑j) a) ↑x_1 ↑k) (x x_1)
   congr 1
   --> ⊢ ∏ x_1, n3 (w a ↑x_1) (WithLp.toLp 2 fun k => z a ↑x_1 ↑k) ((x ∘ ⇑(Equiv.swap i j)) x_1) = ∏ x_1, n3 (w (J (↑i) (↑j) a) ↑x_1) (WithLp.toLp 2 fun k => z (J (↑i) (↑j) a) ↑x_1 ↑k) (x x_1)
   refine Fintype.prod_equiv (Equiv.swap i j) _ _ fun t=>Finset.prod_congr rfl fun k _=>?_
   --> t : Fin 5;  k : Fin 3;  x✝ : k ∈ Finset.univ
   --> ⊢ n1 (w a ↑t) ((WithLp.toLp 2 fun k => z a ↑t ↑k).ofLp k) (((x ∘ ⇑(Equiv.swap i j)) t).ofLp k) = n1 (w (J (↑i) (↑j) a) ↑((Equiv.swap i j) t)) ((WithLp.toLp 2 fun k => z (J (↑i) (↑j) a) ↑((Equiv.swap i j) t) ↑k).ofLp k) ((x ((Equiv.swap i j) t)).ofLp k)
   have:(Equiv.swap i j t).val=sw i j t:=by simp only [sw,Equiv.swap_apply_def,Fin.val_inj,apply_ite Fin.val]
   simp only [Function.comp_apply,this,(q t t.2).1,(q t t.2).2 k k.2]
 --> ⊢ Has (fun x => ps x ^ 2) SS
 · simp only [ps,sq,Finset.sum_mul_sum]
   --> ⊢ Has (fun x => ∑ i ∈ Finset.range M, ∑ j ∈ Finset.range M, tm i x * tm j x) SS
   exact hsum fun a h=>hsum fun b k=>((Gi (W0 h k) (P a b)).mul (S a b)).cg (fun x=>(pr h k x).symm) (mul_one _)
 --> ⊢ Has (K ps) TT
 · have D (x i k):fderiv ℝ ps x (ev i k)=∑a∈Finset.range M,tm a x*(-2*w a i*(x i k-z a i k)) := by
    have:=(line (sm.differentiable (by simp)) x (ev i k) 0).unique (HasDerivAt.fun_sum fun a _=>(Gd _ _ x i k).const_mul (c a))
    --> this : (fderiv ℝ ps (x + 0 • ev i k)) (ev i k) = ∑ i_1 ∈ Finset.range M, c i_1 * (G (fun i => w i_1 ↑i) (fun i => WithLp.toLp 2 fun k => z i_1 ↑i ↑k) x * (-2 * w i_1 ↑i * ((x i).ofLp k - (WithLp.toLp 2 fun k => z i_1 ↑i ↑k).ofLp k)))
    simpa only [zero_smul,add_zero,tm,mul_assoc] using this
   have Q:Has (K ps) (∑i:Fin 5,∑k:Fin 3,∑a∈Finset.range M,∑b∈Finset.range M,S a b*(2*w a i*w b i*(1/(2*W a b i)+(Z a b i k-z a i k)*(Z a b i k-z b i k)))) := by
    refine hsum fun i _=>hsum fun k _=>?_
    --> i : Fin 5;  x✝¹ : i ∈ Finset.univ;  k : Fin 3;  x✝ : k ∈ Finset.univ
    --> ⊢ Has (fun x => (fderiv ℝ ps x) (Pi.single i (EuclideanSpace.single k 1)) ^ 2 / (2 * (fun x => 1) i)) (∑ a ∈ Finset.range M, …)
    unfold ev at D
    --> D : ∀ (x : X) (i : Fin 5) (k : Fin 3), (fderiv ℝ ps x) (Pi.single i (EuclideanSpace.single k 1)) = …
    simp only [D,sq,Finset.sum_mul_sum,Finset.sum_div]
    --> ⊢ Has (fun x => ∑ x_1 ∈ Finset.range M, ∑ i_1 ∈ Finset.range M, tm x_1 x * (-2 * w x_1 ↑i * ((x i).ofLp k - z x_1 ↑i ↑k)) * (tm i_1 x * (-2 * w i_1 ↑i * ((x i).ofLp k - z i_1 ↑i ↑k))) / (2 * 1)) …
    refine hsum fun a h=>hsum fun b g=>?_
    --> a : ℕ;  h : a ∈ Finset.range M;  b : ℕ;  g : b ∈ Finset.range M
    --> ⊢ Has (fun x => tm a x * (-2 * w a ↑i * ((x i).ofLp k - z a ↑i ↑k)) * (tm b x * (-2 * w b ↑i * ((x i).ofLp k - z b ↑i ↑k))) / (2 * 1)) (S a b * …)
    have A:=hsp (hone (fun k=>n1i (W0 h g i) (P a b i k)) k (mom (W0 h g i) _ (z a i k) (z b i k)))
    --> A : Has (fun x => (∏ j, n1 (W a b ↑i) ((P a b i).ofLp j) (x.ofLp j)) * ((x.ofLp k - z a ↑i ↑k) * (x.ofLp k - z b ↑i ↑k))) (1 / (2 * W a b ↑i) + ((P a b i).ofLp k - z a ↑i ↑k) * ((P a b i).ofLp k - z b ↑i ↑k))
    refine (((hone (fun i=>n3i (W0 h g i) (P a b i)) i A).mul (2*w a i*w b i)).mul (S a b)).cg (fun x=>?_) rfl
    --> x : Fin 5 → Space
    --> ⊢ S a b * (2 * w a ↑i * w b ↑i * ((∏ j, n3 (W a b ↑j) (P a b j) (x j)) * (((x i).ofLp k - z a ↑i ↑k) * ((x i).ofLp k - z b ↑i ↑k)))) = …
    have:=pr h g x
    --> this : tm a x * tm b x = S a b * G (fun i => W a b ↑i) (P a b) x
    unfold G at this
    --> this : tm a x * tm b x = S a b * ∏ i, n3 ((fun i => W a b ↑i) i) (P a b i) (x i)
    linear_combination (-2*w a i*w b i*(x i k-z a i k)*(x i k-z b i k))*this
   refine Q.cg (fun _=>rfl) ?_
   --> ⊢ ∑ i, ∑ k, ∑ a ∈ Finset.range M, ∑ b ∈ Finset.range M, S a b * (2 * w a ↑i * w b ↑i * (1 / (2 * W a b ↑i) + (Z a b ↑i ↑k - z a ↑i ↑k) * (Z a b ↑i ↑k - z b ↑i ↑k))) = TT
   simp only [Finset.sum_comm (s:=Finset.univ) (t:=Finset.range M)]
   --> ⊢ ∑ x ∈ Finset.range M, ∑ y ∈ Finset.range M, ∑ x_1, ∑ x_2, S x y * (2 * w x ↑x_1 * w y ↑x_1 * (1 / (2 * W x y ↑x_1) + (Z x y ↑x_1 ↑x_2 - z x ↑x_1 ↑x_2) * (Z x y ↑x_1 ↑x_2 - z y ↑x_1 ↑x_2))) = TT
   simp only [TT,T,Finset.sum_range,Finset.mul_sum]
 --> ⊢ Has (fun x => coulomb nuclei x * ps x ^ 2) VV
 · simp only [ps,sq,Finset.sum_mul_sum]
   --> ⊢ Has (fun x => coulomb nuclei x * ∑ i ∈ Finset.range M, ∑ j ∈ Finset.range M, tm i x * tm j x) VV
   simp only [Finset.mul_sum]
   --> ⊢ Has (fun x => ∑ x_1 ∈ Finset.range M, ∑ i ∈ Finset.range M, coulomb nuclei x * (tm x_1 x * tm i x)) VV
   refine hsum fun a h=>hsum fun b k=>((hV (Ge (W0 h k) (P a b)) (Gn (W0 h k) (P a b))).mul (S a b)).cg (fun x=>by rw [pr h k];ring) ?_
   --> a : ℕ;  h : a ∈ Finset.range M;  b : ℕ;  k : b ∈ Finset.range M
   --> ⊢ S a b * ∑ i, (∑ j < i, co (W a b ↑i * W a b ↑j / (W a b ↑i + W a b ↑j)) (‖P a b i - P a b j‖ ^ 2) - (5 * co (W a b ↑i) (‖C0 - P a b i‖ ^ 2) + co (W a b ↑i) (‖C1 - P a b i‖ ^ 2) + co (W a b ↑i) (‖C2 - P a b i‖ ^ 2) + co (W a b ↑i) (‖C3 - P a b i‖ ^ 2))) = S a b * V a b
   congr 1
   --> ⊢ ∑ i, (∑ j < i, co (W a b ↑i * W a b ↑j / (W a b ↑i + W a b ↑j)) (‖P a b i - P a b j‖ ^ 2) - (5 * co (W a b ↑i) (‖C0 - P a b i‖ ^ 2) + co (W a b ↑i) (‖C1 - P a b i‖ ^ 2) + co (W a b ↑i) (‖C2 - P a b i‖ ^ 2) + co (W a b ↑i) (‖C3 - P a b i‖ ^ 2))) = V a b
   simp only [V,Finset.sum_range,←Finset.filter_gt_eq_Iio,Finset.sum_filter,ns,Fin.sum_univ_three,nu]
   rfl
end
theorem main : Facts → Claim (-48.7932) ∧ ¬Claim (-24.0228) := by
 intro h
 --> h : Facts
 obtain ⟨g,s,e⟩:=upp h
 --> g : (Fin 5 → Space) → ℝ;  s : Mo.IsState g;  e : Mo.energy g < -30.7648 + nuclearRepulsion nuclei
 have L:(-48.7932:ℝ)∈lowerBounds (Mo.energy '' {f|Mo.IsState f}):=by rintro _ ⟨f,h,rfl⟩;/-> f : (Fin 5 → Space) → ℝ;  h : f ∈ {f | Mo.IsState f}  ⊢ -48.7932 ≤ Mo.energy f -/ exact low h
 refine ⟨le_csInf ⟨_,g,s,rfl⟩ L,fun c=>?_⟩
 --> c : Claim (-24.0228)  ⊢ False
 have:quantity ≤ Mo.energy g:=csInf_le ⟨_,L⟩ ⟨g,s,rfl⟩
 unfold Claim at c
 --> c : -24.0228 ≤ quantity
 linarith [nr.2]
```
